# A small distortion of C₁₆H₂₉N₅O₇: bounds proved in Lean

## Problem

I want rigorous lower and upper bounds on the change in the ground-state energy of the peptide GSQL (C₁₆H₂₉N₅O₇) when the N21–H52 bond is stretched by about 0.3 bohr, in hartree. The number after an element's symbol is that nucleus's place in the list, counted from 1. The Hamiltonian is the nonrelativistic Coulomb one, with fixed point nuclei, and each energy includes their repulsion. The Lean file below gives their positions in bohr. Each energy is the infimum over states of every spin.

## Result

The exact value is between -15.4222 and 15.3227.

## The claim in Lean 4

```lean
import Mathlib

open MeasureTheory

abbrev Space := EuclideanSpace ℝ (Fin 3)

/-- `N` quantum particles: their masses, their potential energy, and a condition on their wave function. -/
structure Particles (N : ℕ) where
  mass : Fin N → ℝ
  potential : (Fin N → Space) → ℝ
  Allowed : ((Fin N → Space) → ℝ) → Prop

def Particles.IsState {N : ℕ} (S : Particles N) (ψ : (Fin N → Space) → ℝ) : Prop :=
  ContDiff ℝ (⊤ : ℕ∞) ψ ∧ HasCompactSupport ψ ∧ S.Allowed ψ ∧ ∫ x, ψ x ^ 2 = 1

noncomputable def kinetic {N : ℕ} (mass : Fin N → ℝ) (ψ : (Fin N → Space) → ℝ)
    (x : Fin N → Space) : ℝ :=
  ∑ i, ∑ k, fderiv ℝ ψ x (Pi.single i (EuclideanSpace.single k 1)) ^ 2 / (2 * mass i)

noncomputable def Particles.energy {N : ℕ} (S : Particles N) (ψ : (Fin N → Space) → ℝ) : ℝ :=
  ∫ x, (kinetic S.mass ψ x + S.potential x * ψ x ^ 2)

noncomputable def Particles.groundEnergy {N : ℕ} (S : Particles N) : ℝ :=
  sInf (S.energy '' {ψ | S.IsState ψ})

/-- The Pauli principle for electrons, of which the first `up` have spin up and the rest spin down. -/
def Pauli {N : ℕ} (up : ℕ) (ψ : (Fin N → Space) → ℝ) : Prop :=
  ∀ i j : Fin N, i ≠ j → (i.val < up ↔ j.val < up) → ∀ x, ψ (x ∘ Equiv.swap i j) = -ψ x

/-- The Coulomb energy of electrons at `x`, among nuclei given as (charge, position). -/
noncomputable def coulomb {N : ℕ} (nuclei : List (ℝ × Space)) (x : Fin N → Space) : ℝ :=
  ∑ i, ((∑ j ∈ Finset.Iio i, 1 / ‖x i - x j‖) - (nuclei.map fun n => n.1 / ‖x i - n.2‖).sum)

/-- The Coulomb repulsion of the nuclei, with each pair counted once. -/
noncomputable def nuclearRepulsion : List (ℝ × Space) → ℝ
  | [] => 0
  | n :: rest => (rest.map fun m => n.1 * m.1 / ‖n.2 - m.2‖).sum + nuclearRepulsion rest

/-- `N` electrons, `up` of them with spin up, among fixed nuclei. -/
noncomputable def molecule (N up : ℕ) (nuclei : List (ℝ × Space)) : Particles N where
  mass _ := 1
  potential x := coulomb nuclei x + nuclearRepulsion nuclei
  Allowed := Pauli up

/-- The same particles, with a further condition on their wave function. -/
def Particles.restrict {N : ℕ} (S : Particles N) (P : ((Fin N → Space) → ℝ) → Prop) : Particles N :=
  { S with Allowed := fun ψ => S.Allowed ψ ∧ P ψ }

/-- The same particles, with `V` added to their potential energy. -/
def Particles.perturb {N : ℕ} (S : Particles N) (V : (Fin N → Space) → ℝ) : Particles N :=
  { S with potential := fun x => S.potential x + V x }

/-- The energy levels, by the min-max principle. They are counted from 0, with multiplicity. -/
noncomputable def Particles.level {N : ℕ} (S : Particles N) (k : ℕ) : ℝ :=
  sInf {E | ∃ ψ : Fin (k + 1) → (Fin N → Space) → ℝ, ∀ c : Fin (k + 1) → ℝ, ∑ a, c a ^ 2 = 1 →
    S.IsState (∑ a, c a • ψ a) ∧ S.energy (∑ a, c a • ψ a) ≤ E}

noncomputable def mean {N : ℕ} (f ψ : (Fin N → Space) → ℝ) : ℝ :=
  ∫ x, f x * ψ x ^ 2

/-- The value of `A` in the ground state, or its least value if there are several: the lower limit of
`A ψ` as the energy of `ψ` tends to the lowest. -/
noncomputable def Particles.groundValue {N : ℕ} (S : Particles N) (A : ((Fin N → Space) → ℝ) → ℝ) : ℝ :=
  sSup {a | ∃ ε > 0, ∀ ψ, S.IsState ψ → S.energy ψ ≤ S.groundEnergy + ε → a ≤ A ψ}

noncomputable def moved : List (ℝ × Space) :=
  [(6, !₂[3.553, 8.463, 6.383]), (6, !₂[1.039, 7.086, 6.015]), (6, !₂[-0.102, 6.377, 8.568]),
   (6, !₂[1.477, 4.747, 4.363]), (6, !₂[-0.933, 3.29, 3.66]), (7, !₂[-0.267, 0.993, 2.347]),
   (6, !₂[-1.569, -1.162, 2.711]), (8, !₂[-3.158, -1.412, 4.348]), (6, !₂[-0.807, -3.381, 0.997]),
   (6, !₂[0.737, -5.301, 2.519]), (6, !₂[-0.834, -6.643, 4.525]), (6, !₂[0.782, -8.48, 6.026]),
   (7, !₂[-0.512, -9.741, 7.836]), (8, !₂[3.012, -8.821, 5.655]), (7, !₂[0.63, -2.596, -1.188]),
   (6, !₂[-0.445, -1.856, -3.359]), (8, !₂[-2.681, -2.027, -3.851]), (6, !₂[1.428, -0.733, -5.26]),
   (6, !₂[2.291, 1.9, -4.348]), (8, !₂[3.538, 1.673, -1.984]), (7, !₂[0.133, -0.556, -7.641]),
   (6, !₂[1.28, 0.038, -9.835]), (8, !₂[3.515, 0.556, -9.957]), (6, !₂[-0.43, 0.03, -12.166]),
   (7, !₂[-3.067, -0.608, -11.839]), (6, !₂[-2.697, 4.916, 2.075]), (8, !₂[-3.933, 6.647, 2.861]),
   (8, !₂[-2.717, 4.225, -0.359]), (1, !₂[3.279, 10.167, 7.498]), (1, !₂[4.361, 9.005, 4.571]),
   (1, !₂[4.901, 7.257, 7.363]), (1, !₂[-0.27, 8.358, 5.044]), (1, !₂[1.018, 4.919, 9.488]),
   (1, !₂[-0.159, 8.022, 9.797]), (1, !₂[-2.023, 5.692, 8.343]), (1, !₂[2.717, 3.435, 5.366]),
   (1, !₂[2.43, 5.308, 2.616]), (1, !₂[-1.972, 2.742, 5.364]), (1, !₂[0.891, 1.182, 0.836]),
   (1, !₂[-2.559, -4.246, 0.307]), (1, !₂[1.519, -6.707, 1.227]), (1, !₂[2.32, -4.342, 3.435]),
   (1, !₂[-2.377, -7.686, 3.636]), (1, !₂[-1.67, -5.259, 5.807]), (1, !₂[0.421, -10.973, 8.944]),
   (1, !₂[-2.344, -9.4, 8.188]), (1, !₂[2.492, -2.261, -0.937]), (1, !₂[3.107, -1.938, -5.44]),
   (1, !₂[3.545, 2.679, -5.792]), (1, !₂[0.63, 3.128, -4.145]), (1, !₂[4.91, 2.861, -1.911]),
   (1, !₂[-2.0326, -1.0277, -7.5069]), (1, !₂[0.395, -1.292, -13.524]), (1, !₂[-0.303, 1.915, -13.008]),
   (1, !₂[-3.955, 0.637, -10.686]), (1, !₂[-3.279, -2.375, -11.13]), (1, !₂[-3.945, 5.221, -1.288])]

noncomputable def nuclei : List (ℝ × Space) :=
  [(6, !₂[3.553, 8.463, 6.383]), (6, !₂[1.039, 7.086, 6.015]), (6, !₂[-0.102, 6.377, 8.568]),
   (6, !₂[1.477, 4.747, 4.363]), (6, !₂[-0.933, 3.29, 3.66]), (7, !₂[-0.267, 0.993, 2.347]),
   (6, !₂[-1.569, -1.162, 2.711]), (8, !₂[-3.158, -1.412, 4.348]), (6, !₂[-0.807, -3.381, 0.997]),
   (6, !₂[0.737, -5.301, 2.519]), (6, !₂[-0.834, -6.643, 4.525]), (6, !₂[0.782, -8.48, 6.026]),
   … (13 more lines like those above)
   (1, !₂[-1.74, -0.964, -7.525]), (1, !₂[0.395, -1.292, -13.524]), (1, !₂[-0.303, 1.915, -13.008]),
   (1, !₂[-3.955, 0.637, -10.686]), (1, !₂[-3.279, -2.375, -11.13]), (1, !₂[-3.945, 5.221, -1.288])]

noncomputable def quantity : ℝ :=
  (molecule 216 108 moved).groundEnergy
    - (molecule 216 108 nuclei).groundEnergy

def Claim (bound : ℝ) : Prop :=
  bound ≤ quantity
```

## Numerical facts

These assertions were checked in ball arithmetic. The proof assumes them, as the proposition `Facts` about exact real numbers, with their definitions in the namespace `Numerics`. A body of `...` stands for an array in the certificate.

```python
# Left out here: 82 repetitive lines, which define qm_choices, qm_swap, qm_perms, qm_perm, qm_perm_sign, qm_gauss_derivative, qm_gauss_coefficient, qm_boys_down, qm_hermite_coulomb, qm_expansion, qm_product, qm_overlap and more.

@table(57)
def ZZ(a: Nat) -> Real:
    return real(6) if a == 0 else real(6) if a == 1 else real(6) if a == 2 else real(6) if a == 3 else real(6) if a == 4 else real(7) if a == 5 else real(6) if a == 6 else real(8) if a == 7 else real(6) if a == 8 else real(6) if a == 9 else real(6) if a == 10 else real(6) if a == 11 else real(7) if a == 12 else real(8) if a == 13 else real(7) if a == 14 else real(6) if a == 15 else real(8) if a == 16 else real(6) if a == 17 else real(6) if a == 18 else real(8) if a == 19 else real(7) if a == 20 else real(6) if a == 21 else real(8) if a == 22 else real(6) if a == 23 else real(7) if a == 24 else real(6) if a == 25 else real(8) if a == 26 else real(8) if a == 27 else real(1) if a == 28 else real(1) if a == 29 else real(1) if a == 30 else real(1) if a == 31 else real(1) if a == 32 else real(1) if a == 33 else real(1) if a == 34 else real(1) if a == 35 else real(1) if a == 36 else real(1) if a == 37 else real(1) if a == 38 else real(1) if a == 39 else real(1) if a == 40 else real(1) if a == 41 else real(1) if a == 42 else real(1) if a == 43 else real(1) if a == 44 else real(1) if a == 45 else real(1) if a == 46 else real(1) if a == 47 else real(1) if a == 48 else real(1) if a == 49 else real(1) if a == 50 else real(1) if a == 51 else real(1) if a == 52 else real(1) if a == 53 else real(1) if a == 54 else real(1) if a == 55 else real(1)
# Left out here: 5 repetitive lines, which define XX0, XX1.

@table(2,57,3)
def XX(s: Nat, a: Nat, k: Nat) -> Real:
    return XX0(a,k) if s == 0 else XX1(a,k)
def TT0(s: Nat, m: Nat, j: Nat, k: Nat) -> Real: ...
@table(2,3,80,5)
def TT(s: Nat, m: Nat, j: Nat, k: Nat) -> Real:
    return TT0(s,m,j,k)
def cnt(m: Nat) -> Nat: ...
def zh(s: Nat) -> Real: ...
def mu(s: Nat) -> Real: ...
def ep(s: Nat) -> Real: ...
def mb(j: Nat) -> Real: ...
def me(j: Nat) -> Real: ...
def bnd(s: Nat) -> Real:
    return real(15.4222) if s == 0 else real(15.3227)
@table(57)
def Zo(a: Nat) -> Real:
    return 0 if a == 51 else ZZ(a)
@table(4)
def cs(j: Nat) -> Real:
    return 0.9 if j == 0 else 0.7
def nr(x: Real, y: Real, z: Real) -> Real:
    return sqrt(x*x+y*y+z*z)
def dT(s: Nat, m: Nat, j: Nat, x: Real, y: Real, z: Real) -> Real:
    return nr(x-TT(s,m,j,0),y-TT(s,m,j,1),z-TT(s,m,j,2))
def dN(s: Nat, a: Nat, x: Real, y: Real, z: Real) -> Real:
    return nr(x-XX(s,a,0),y-XX(s,a,1),z-XX(s,a,2))
def k0(s: Nat) -> Real:
    return 2*mu(s)/sqrt(pi)
@table(2)
def ec(s: Nat) -> Real:
    return erf(mu(s)*cs(1))
@table(8192)
def gd(j: Nat) -> Real:
    return real(j)/11699
@table(2,8192)
def et(s: Nat, j: Nat) -> Real:
    return erf(mu(s)*gd(j))
def lk(n: Nat, j: Nat, k: Nat, r: Real) -> Nat:
    return j if n == 0 else lk(n-1,j+k if gd(j+k) < r else j,k//2,r)
def klo(s: Nat, r: Real) -> Real:
    return (ec(s) if cs(1) < r else et(s,lk(13,0,4096,r)))/r
def ger(c: Real, e: Real, d: Real, r: Real) -> Real:
    return 2*e*abs(c)*(exp(-e*max(d-r,0)**2)*r*(1+e*d*(2*d+r)))
def gt(s: Nat, m: Nat, j: Nat, x: Real, y: Real, z: Real) -> Real:
    return TT(s,m,j,3)*exp(-TT(s,m,j,4)*dT(s,m,j,x,y,z)**2)
def gval(s: Nat, m: Nat, x: Real, y: Real, z: Real) -> Real:
    return sum(gt(s,m,j,x,y,z) for j in range(cnt(m)))
def glip(s: Nat, m: Nat, x: Real, y: Real, z: Real, r: Real) -> Real:
    @table(cnt(m))
    def w(j: Nat) -> Real:
        return -2*TT(s,m,j,4)*gt(s,m,j,x,y,z)
    def c(k: Nat, t: Real) -> Real:
        return sum(w(j)*(t-TT(s,m,j,k)) for j in range(cnt(m)))
    return nr(c(0,x),c(1,y),c(2,z))+sum(ger(TT(s,m,j,3),TT(s,m,j,4),dT(s,m,j,x,y,z),r) for j in range(cnt(m)))
def qlo(c: Real, lo: Real, hi: Real) -> Real:
    return c/hi if 0 <= c else c/lo
def pen(z: Real, d: Real) -> Real:
    return 1.7*z+(1.02*z)**2/2*(1-d/0.9)**2
def vreg(z: Real, d: Real) -> Real:
    return z/d if cs(0) < d else max(z/0.9,pen(z,d))
def prot(c: Real, d: Real, e: Real, r: Real, h: Real) -> Real:
    return qlo(c,d-r,d+r)+qlo(d**2-e**2-2*h*r,(d-r)*(e-r)*((d-r)+(e-r)),(d+r)*(e+r)*((d+r)+(e+r))) if 0.35 < d-r and 0.1 < e-r else qlo(c-1,d-r,d+r)+1/(e+r)
@table(2)
def hh(s: Nat) -> Real:
    return dN(s,51,XX(1-s,51,0),XX(1-s,51,1),XX(1-s,51,2))
def cell2(s: Nat, x: Real, y: Real, z: Real, r: Real, al: Real, ah: Real, bl: Real, bh: Real, gr: Real) -> Nat:
    @table(57)
    def d(a: Nat) -> Real:
        return dN(s,a,x,y,z)
    ph = sum(TT(s,2,j,3)*klo(s,dT(s,2,j,x,y,z)+r) for j in range(cnt(2)))
    v = k0(s)+sum(vreg(Zo(a),d(a)-r) for a in range(57))
    c = zh(s)*al-(ah+bh)
    e = 0.02*bl-ah
    return 1 if (0 <= c-1 or 0 < d(51)-r) and sum(0 if 0 < d(a)-r or 0 <= Zo(a)*e else 1 for a in range(57)) == 0 and 0 < ep(s)+min(2*sqrt(al+bl)*ph-(al+bl)*v,2*sqrt(ah+bh)*ph-(ah+bh)*v)+prot(c,d(51),dN(1-s,51,x,y,z),r,hh(s))+sum(0 if cs(0) < d(a)-r else min(0,qlo(Zo(a)*e,d(a)-r,d(a)+r)) for a in range(57))-ah*zh(s)**2/18-gr/2 else 0
def cell(s: Nat, x: Real, y: Real, z: Real, r: Real) -> Nat:
    u = abs(gval(s,0,x,y,z))
    v = abs(gval(s,1,x,y,z))
    p = glip(s,0,x,y,z,r)
    q = glip(s,1,x,y,z,r)
    return cell2(s,x,y,z,r,max(u-p*r,0)**2,(u+p*r)**2,max(v-q*r,0)**2,(v+q*r)**2,p**2+q**2)
def off(j: Nat, h: Real) -> Real:
    return -h if j == 0 else h
def tree(s: Nat, n: Nat, x: Real, y: Real, z: Real, h: Real) -> Nat:
    return 1 if n == 0 else 0 if cell(s,x,y,z,1.7321*h) == 1 else sum(tree(s,n-1,x+off(j//4,h/2),y+off(j//2%2,h/2),z+off(j%2,h/2),h/2) for j in range(8))
def tv(s: Nat, m: Nat) -> Real:
    return sum(abs(TT(s,m,j,3))/TT(s,m,j,4)/1000000000000 for j in range(cnt(m)))
def tg(s: Nat, m: Nat) -> Real:
    return sum(2*abs(TT(s,m,j,3))/1000000 for j in range(cnt(m)))
def maj(t: Real) -> Real:
    return 0.0000001+sum(mb(j)*exp(-me(j)*t**2) for j in range(cnt(3)))
def dup(t: Real, u: Real) -> Real:
    return 4/9*exp(-t)**2+5/2304*(4-4*t+2*u**2)*exp(-t)
def tri(e: Real, f: Real, g: Real, x: Real, y: Real, z: Real) -> Real:
    return exp(-(e*f*(x-y)**2+e*g*(x-z)**2+f*g*(y-z)**2)/(e+f+g))*sqrt(pi/(e+f+g))
def ov(s: Nat, e: Real) -> Real:
    return sum(TT(s,0,i,3)*TT(s,0,j,3)*prod(tri(TT(s,0,i,4),TT(s,0,j,4),e,TT(s,0,i,k),TT(s,0,j,k),XX(s,51,k)) for k in range(3)) for i in range(cnt(0)) for j in range(cnt(0)))
def cP(s: Nat) -> Real:
    return zh(s)**5/pi*(0.0000001*ov(s,0)+sum(mb(j)*ov(s,me(j)*zh(s)**2) for j in range(cnt(3))))
def cC(s: Nat) -> Real:
    return sum(TT(s,2,i,3)*(k0(s)*boys(0,mu(s)**2*sum((TT(s,2,i,k)-TT(s,2,j,k))**2 for k in range(3))))*TT(s,2,j,3) for i in range(cnt(2)) for j in range(cnt(2)))
def rep(s: Nat) -> Real:
    return sum(ZZ(a)*ZZ(b)/sqrt(sum((XX(s,a,k)-XX(s,b,k))**2 for k in range(3))) for a in range(57) for b in range(a))
assert all(0 <= ZZ(a) for a in range(57))
assert all(0 <= mb(j) and 0 <= me(j) for j in range(cnt(3)))
assert all(dup(real(i)/1000,(real(i)+1)/1000) <= maj((real(i)+1)/1000) for i in range(30000))
assert all(0 < zh(s) and 0 < mu(s) for s in range(2))
assert all(0 < TT(s,m,j,4) and dT(s,m,j,XX(s,51,0),XX(s,51,1),XX(s,51,2)) < 1000 for s in range(2) for m in range(2) for j in range(cnt(m)))
assert all(0 <= TT(s,2,j,3) for s in range(2) for j in range(cnt(2)))
assert all(a == b or (1.8 < dN(s,a,XX(s,b,0),XX(s,b,1),XX(s,b,2)) and dN(s,a,XX(s,b,0),XX(s,b,1),XX(s,b,2)) < 1000) for s in range(2) for a in range(57) for b in range(57))
assert all(0.000001+(tv(s,0)**2+tv(s,1)**2)*(k0(s)+zh(s)**2/18+sum(ZZ(a) for a in range(57)))+(tg(s,0)**2+tg(s,1)**2)/2 < ep(s) for s in range(2))
assert all(show(cC(s)+2*cP(s)+216*ep(s)+rep(1-s)-rep(s)) < bnd(s) for s in range(2))
assert all(tree(j//8,36,XX(j//8,51,0)+off(j%8//4,524288),XX(j//8,51,1)+off(j%8//2%2,524288),XX(j//8,51,2)+off(j%8%2,524288),524288) == 0 for j in range(16))
```

The certificate's arrays, by value or by size: TT0: 2 × 3 × 80 × 5; cnt = [8, 28, 80, 40]; zh = [6.875800501472371, 7.038880944088284]; mu = [4.128059819681303, 4.289191518093889]; ep = [6.0459800255078334e-05, 0.0002676355591405406]; me: 40; mb: 40.

The calls to `show` printed:

```text
[15.42216146875644855462895 +/- 2.43e-14]
[15.32265508177731305750058 +/- 2.43e-14]
```

## Proof

Comments that start with `-->` or `/->` are Lean's own output: what is new in the first goal and its hypotheses before the next tactic, apart from very long entries. In them, … is a subterm that hasn't changed since that goal or hypothesis was last shown.

```lean
-- Left out here: 1295 repetitive declarations (Config, unit, unitOf, …, vn).
section
open QM Finset Function
noncomputable section
namespace My
variable {N n up : ℕ}
def PP (L : List (ℝ × Space)) (i : Fin N) (x : Config N) : ℝ := ∑ j, 1 / ‖x i - x j‖ - vn L (x i)
def den (V φ ψ : Config N → ℝ) (x : Config N) : ℝ :=
  (∑ i, ∑ k, pd (unitOf i k) φ x * pd (unitOf i k) ψ x) / 2 + V x * (φ x * ψ x)
lemma den_int {V φ ψ : Config N → ℝ} (hV : Weight V) (h : Trial φ) (h' : Trial ψ) : Integrable (den V φ ψ) := by
  unfold den; fun_prop
def VV (N up : ℕ) (L : List (ℝ × Space)) (x : Config N) : ℝ :=
  coulomb L x + nuclearRepulsion L - (molecule N up L).groundEnergy
variable {L : List (ℝ × Space)}
lemma VV_mild : Mild (VV N up L) := by unfold VV; /-> ⊢ Mild fun x => coulomb L x + nuclearRepulsion L - (molecule N up L).groundEnergy -/ fun_prop
@[fun_prop] lemma VV_w : Weight (VV N up L) := VV_mild.weight
@[fun_prop] lemma vn_w (i : Fin N) : Weight fun x : Config N => vn L (x i) := by
  induction L with
  --> ⊢ Weight fun x => vn [] (x i)
  | nil => simp only [vn, List.map_nil, List.sum_nil]; /-> ⊢ Weight fun x => 0 -/ fun_prop
  --> a : ℝ × Space;  l : List (ℝ × Space);  ih : Weight fun x => vn l (x i)
  --> ⊢ Weight fun x => vn (a :: l) (x i)
  | cons a l ih => change Weight fun x : Config N => a.1 / ‖x i - a.2‖ + vn l (x i); exact Weight.add (by fun_prop) ih
@[fun_prop] lemma PP_w (i : Fin N) : Weight (PP L i) := Weight.sub (by fun_prop) (vn_w i)
lemma den_form {φ ψ : Config N → ℝ} (h : Trial φ) (h' : Trial ψ) :
    ∫ x, den (VV N up L) φ ψ x = form (molecule N up L) φ ψ - (molecule N up L).groundEnergy * ∫ x, φ x * ψ x := by
  rw [eq_sub_iff_add_eq, ← integral_const_mul, ← integral_add (den_int VV_w h h') (by fun_prop)]
  --> ⊢ ∫ (a : Config N), den (VV N up L) φ ψ a + (molecule N up L).groundEnergy * (φ a * ψ a) = form (molecule N up L) φ ψ
  unfold form; congr 1; ext x
  --> x : Config N
  --> ⊢ den (VV N up L) φ ψ x + (molecule N up L).groundEnergy * (φ x * ψ x) = ∑ i, ∑ k, pd (unitOf i k) φ x * pd (unitOf i k) ψ x / (2 * (molecule N up L).mass i) + (molecule N up L).potential x * (φ x * ψ x)
  simp only [den, VV, molecule, mul_one, sum_div]; ring
lemma den_pos {ψ : Config N → ℝ} (h : Test ψ) (p : Pauli up ψ) : 0 ≤ ∫ x, den (VV N up L) ψ ψ x := by
  rw [den_form h.trial h.trial, form_self]
  --> ⊢ 0 ≤ (molecule N up L).energy ψ - (molecule N up L).groundEnergy * ∫ (x : Config N), ψ x * ψ x
  simpa [sq] using (regular_molecule N up L).le_groundEnergy_iff.1 le_rfl ψ h p
lemma perm0 (n i : ℕ) : Numerics.qm_perm n up 0 i = i := by
  induction n with
  --> ⊢ Numerics.qm_perm 0 up 0 i = i
  | zero => rw [Numerics.qm_perm]; /-> ⊢ (if 0 = 0 then i else Numerics.qm_swap (0 - 1) (0 - 1 - 0 % Numerics.qm_choices 0 up) (Numerics.qm_perm (0 - 1) up (0 / Numerics.qm_choices 0 up) i)) = i -/ simp
  --> ih : Numerics.qm_perm n up 0 i = i  ⊢ Numerics.qm_perm (n + 1) up 0 i = i
  | succ n ih => rw [Numerics.qm_perm]; simp [ih, Numerics.qm_swap]; /-> ⊢ (if i = n then n else if i = n then n else i) = i -/ grind
lemma perms_pos (n : ℕ) : 0 < Numerics.qm_perms n up := by
  induction n with
  --> ⊢ 0 < Numerics.qm_perms 0 up
  | zero => rw [Numerics.qm_perms]; /-> ⊢ 0 < if 0 = 0 then 1 else Numerics.qm_choices 0 up * Numerics.qm_perms (0 - 1) up -/ simp
  --> ih : 0 < Numerics.qm_perms n up  ⊢ 0 < Numerics.qm_perms (n + 1) up
  | succ n ih => rw [Numerics.qm_perms]; simp [ih]; unfold Numerics.qm_choices; /-> ⊢ 0 < if n + 1 ≤ up then n + 1 else n + 1 - up -/ split_ifs <;> omega
lemma test_perm {u : Config N → ℝ} (h : Test u) (σ : Equiv.Perm (Fin N)) : Test fun x : Config N => u (x ∘ σ) :=
  ⟨h.smooth.comp (contDiff_pi.2 fun i => contDiff_apply ℝ Space (σ i)), h.compact.comp_homeomorph
    (LinearEquiv.funCongrLeft ℝ Space σ).toContinuousLinearEquiv.toHomeomorph⟩
lemma sep_pos {u : Config N → ℝ} (h : Test u) (i : Fin N)
    (h1 : ∀ p, spinPerm N up p i = i → ∀ x, u (x ∘ spinPerm N up p) = Numerics.qm_perm_sign N up p * u x)
    (h2 : ∀ σ : Equiv.Perm (Fin N), σ i ≠ i → ∀ x, u =ᶠ[nhds x] 0 ∨ (fun x : Config N => u (x ∘ σ)) =ᶠ[nhds x] 0) :
    0 ≤ ∫ x, den (VV N up L) u u x := by
  have t : Test (antisym up u) := by
    unfold antisym
    --> ⊢ Test fun x => ∑ p ∈ range (Numerics.qm_perms N up), Numerics.qm_perm_sign N up p * u (x ∘ ⇑(Equiv.symm (spinPerm N up p)))
    apply Test.sum; intros
    --> a✝ : i✝ ∈ range (Numerics.qm_perms N up)
    --> ⊢ Test fun x => Numerics.qm_perm_sign N up i✝ * u (x ∘ ⇑(Equiv.symm (spinPerm N up i✝)))
    exact ⟨contDiff_const.mul (test_perm h _).smooth, (test_perm h _).compact.mul_left⟩
  have H := den_pos (L := L) t (pauli_antisym up u)
  --> H : 0 ≤ ∫ (x : Config N), den (VV N up L) (antisym up u) (antisym up u) x
  rw [den_form t.trial t.trial, form_antisym (regular_molecule N up L).weight (fun _ _ => rfl)
    (fun _ _ => molecule_potential_comp _ _ _) h.trial h.trial,
    integral_antisym (Decays₂.memLp (by fun_prop)) (Decays₂.memLp (by fun_prop)), mul_left_comm, ← mul_sub,
    mul_nonneg_iff_of_pos_left (Nat.cast_pos.2 (perms_pos N)), mul_sum, ← sum_sub_distrib] at H
  --> H : 0 ≤ ∑ x ∈ range (Numerics.qm_perms N up), ((Numerics.qm_perm_sign N up x * form (molecule N up L) u fun x_1 => u (x_1 ∘ ⇑(Equiv.symm (spinPerm N up x)))) - (molecule N up L).groundEnergy * (Numerics.qm_perm_sign N up x * ∫ (x_1 : Config N), u x_1 * u (x_1 ∘ ⇑(Equiv.symm (spinPerm N up x)))))
  rw [sum_congr rfl (g := fun p => if spinPerm N up p i = i then ∫ x, den (VV N up L) u u x else 0)] at H
  --> H : 0 ≤ ∑ p ∈ range (Numerics.qm_perms N up), if (spinPerm N up p) i = i then ∫ (x : Config N), den (VV N up L) u u x else 0
  · by_contra! c
    --> c : ∫ (x : Config N), den (VV N up L) u u x < 0  ⊢ False
    rw [← sum_filter] at H
    --> H : 0 ≤ ∑ a ∈ range (Numerics.qm_perms N up) with (spinPerm N up a) i = i, ∫ (x : Config N), den (VV N up L) u u x
    refine (sum_neg (fun _ _ => c) ⟨0, ?_⟩).not_ge H
    --> ⊢ 0 ∈ {a ∈ range (Numerics.qm_perms N up) | (spinPerm N up a) i = i}
    simp [perms_pos, Fin.ext_iff, spinPerm_val, perm0]
  --> ⊢ ∀ x ∈ range (Numerics.qm_perms N up), (Numerics.qm_perm_sign N up x * form (molecule N up L) u fun x_1 => u (x_1 ∘ ⇑(Equiv.symm (spinPerm N up x)))) - (molecule N up L).groundEnergy * (Numerics.qm_perm_sign N up x * ∫ (x_1 : Config N), u x_1 * u (x_1 ∘ ⇑(Equiv.symm (spinPerm N up x)))) = if (spinPerm N up x) i = i then … else 0
  intro p _
  --> p : ℕ;  a✝ : p ∈ range (Numerics.qm_perms N up)
  --> ⊢ (Numerics.qm_perm_sign N up p * form (molecule N up L) u fun x => u (x ∘ ⇑(Equiv.symm (spinPerm N up p)))) - (molecule N up L).groundEnergy * (Numerics.qm_perm_sign N up p * ∫ (x : Config N), u x * u (x ∘ ⇑(Equiv.symm (spinPerm N up p)))) = if (spinPerm N up p) i = i then … else 0
  have t := test_perm h (spinPerm N up p).symm
  --> t : Test fun x => u (x ∘ ⇑(Equiv.symm (spinPerm N up p)))
  rw [mul_left_comm, ← mul_sub, ← den_form h.trial t.trial, ← integral_const_mul]
  --> ⊢ ∫ (a : Config N), Numerics.qm_perm_sign N up p * den (VV N up L) u (fun x => …) a = …
  split_ifs with c
  --> c : (spinPerm N up p) i = i
  --> ⊢ ∫ (a : Config N), Numerics.qm_perm_sign N up p * den (VV N up L) u (fun x => u (x ∘ ⇑(Equiv.symm (spinPerm N up p)))) a = ∫ (x : Config N), den (VV N up L) u u x
  · have e : u = fun x => Numerics.qm_perm_sign N up p * u (x ∘ (spinPerm N up p).symm) := by
      ext x; rw [← h1 p c]; /-> x : Config N  ⊢ u x = u ((x ∘ ⇑(Equiv.symm (spinPerm N up p))) ∘ ⇑(spinPerm N up p)) -/ simp [comp_assoc]
    congr 1; ext x
    --> x : Config N  ⊢ Numerics.qm_perm_sign N up p * den (VV N up L) u … x = den (VV N up L) u u x
    refine Eq.trans ?_ (congrArg (fun w => den (VV N up L) u w x) e).symm
    --> ⊢ … = den (VV N up L) u (fun x => Numerics.qm_perm_sign N up p * u (x ∘ ⇑(Equiv.symm (spinPerm N up p)))) x
    simp only [den, pd_const_mul, mul_left_comm _ (Numerics.qm_perm_sign N up p), ← mul_sum]; /-> ⊢ Numerics.qm_perm_sign N up p * ((∑ i, ∑ k, pd (unitOf i k) u x * pd (unitOf i k) … x) / 2 + VV N up L x * (u x * …)) = (Numerics.qm_perm_sign N up p * ∑ i, ∑ i_1, pd (unitOf i i_1) u x * pd (unitOf i i_1) (fun y => u (y ∘ ⇑(Equiv.symm (spinPerm N up p)))) x) / 2 + Numerics.qm_perm_sign N up p * (VV N up L x * (u x * u (x ∘ ⇑(Equiv.symm (spinPerm N up p))))) -/ ring
  --> c : ¬(spinPerm N up p) i = i
  --> ⊢ ∫ (a : Config N), Numerics.qm_perm_sign N up p * den (VV N up L) u (fun x => u (x ∘ ⇑(Equiv.symm (spinPerm N up p)))) a = 0
  · refine integral_eq_zero_of_ae (.of_forall fun x => ?_)
    --> x : Config N  ⊢ (fun a => …) x = 0 x
    rcases h2 (spinPerm N up p).symm (by rw [Ne, Equiv.symm_apply_eq]; exact Ne.symm c) x with e | e <;>
    · have := e.eq_of_nhds
      simp [den, pd, e.fderiv_eq, this]
lemma far_test (R δ : ℝ) (hδ : 0 < δ) : ∃ f : Space → ℝ, Test f ∧ 0 < ∫ y, f y ^ 2 ∧
    ∫ y, gradSq f y ≤ δ * ∫ y, f y ^ 2 ∧ ∀ y, ‖y‖ < R → f y = 0 := …  -- left out, as it's proved elsewhere
lemma pairs (K : Fin N → Fin N → ℝ) (h : ∀ i j, K i j = K j i) :
    ∑ i, ∑ j ∈ Iio i, K i j = (∑ i, ∑ j, K i j - ∑ i, K i i) / 2 := …  -- left out, as it's proved elsewhere
lemma rest_inv (i : Fin (n+1)) (x : Config (n+1)) (y : Space) :
    VV _ up L (update x i y) - PP L i (update x i y) = VV _ up L x - PP L i x := by
  simp only [VV, PP, coulomb, sum_sub_distrib, vn]
  rw [pairs _ (fun _ _ => by rw [norm_sub_rev]), pairs _ (fun _ _ => by rw [norm_sub_rev])]
  simp only [Fin.sum_univ_succAbove _ i, update_self, update_of_ne (Fin.succAbove_ne _ _), sum_add_distrib,
    norm_sub_rev _ y, norm_sub_rev _ (x i), sub_self]
  ring
def RR (up : ℕ) (L : List (ℝ × Space)) (i : Fin N) (ψ : Config N → ℝ) (x : Config N) : ℝ :=
  (∑ j ∈ univ.erase i, gradSqOf j ψ x) / 2 + (VV N up L x - PP L i x) * ψ x ^ 2
lemma den_self (V ψ : Config N → ℝ) (x) : den V ψ ψ x = (∑ j, gradSqOf j ψ x) / 2 + V x * ψ x ^ 2 := by
  simp [den, gradSqOf, sq]
lemma fub (i : Fin (n+1)) {F : Config (n+1) → ℝ} (h : Integrable F) :
    (∀ᵐ y : Space, Integrable fun z : Config n => F (i.insertNth y z)) ∧ ∫ x, F x = ∫ y : Space, ∫ z : Config n, F (i.insertNth y z) := by
  have m := (volume_preserving_piFinSuccAbove (fun _ : Fin (n+1) => Space) i).symm
  --> m : MeasurePreserving (⇑(MeasurableEquiv.piFinSuccAbove (fun x => Space) i).symm) volume volume
  have I := m.integrable_comp_of_integrable h
  --> I : Integrable (F ∘ ⇑(MeasurableEquiv.piFinSuccAbove (fun x => Space) i).symm) volume
  exact ⟨I.prod_right_ae, (m.integral_comp' F).symm.trans (integral_prod _ I)⟩
lemma prodI (i : Fin (n+1)) (y : Space) (f : Space → ℝ) (F : Config (n+1) → ℝ) (hf : Integrable f)
    (h : Integrable fun z : Config n => F (i.insertNth y z)) :
    Integrable (fun x : Config (n+1) => f (x i) * F (update x i y)) ∧
    ∫ x : Config (n+1), f (x i) * F (update x i y) = (∫ y, f y) * ∫ z : Config n, F (i.insertNth y z) := by
  have m := volume_preserving_piFinSuccAbove (fun _ : Fin (n+1) => Space) i
  --> m : MeasurePreserving (⇑(MeasurableEquiv.piFinSuccAbove (fun x => Space) i)) volume volume
  simp only [← Fin.insertNth_removeNth]
  --> ⊢ Integrable (fun x => f (x i) * F (i.insertNth y (i.removeNth x))) volume ∧ ∫ (x : Config (n + 1)), f (x i) * F (i.insertNth y (i.removeNth x)) = …
  exact ⟨m.integrable_comp_of_integrable (hf.mul_prod h), (m.integral_comp' _).trans (integral_prod_mul f fun z : Config n => F (i.insertNth y z))⟩
lemma dif {E : Type*} [NormedAddCommGroup E] [NormedSpace ℝ E] {f : E → ℝ} (h : ContDiff ℝ (⊤ : ℕ∞) f) : Differentiable ℝ f := h.differentiable (by simp)
lemma slice_pos (hL : ∀ y, 0 ≤ vn L y) {ψ : Config (n+1) → ℝ} (h : Test ψ) (p : Pauli up ψ) (i : Fin (n+1)) (y : Space)
    (I1 : Integrable fun z : Config n => RR up L i ψ (i.insertNth y z))
    (I2 : Integrable fun z : Config n => ψ (i.insertNth y z) ^ 2) {δ : ℝ} (hδ : 0 < δ) :
    0 ≤ (∫ z : Config n, RR up L i ψ (i.insertNth y z)) + ((n+2) * ∫ z : Config n, ψ (i.insertNth y z) ^ 2) * δ := by
  obtain ⟨R, -, hR⟩ := h.compact.exists_pos_le_norm
  --> R : ℝ;  hR : ∀ (x : Config (n + 1)), R ≤ ‖x‖ → ψ x = 0
  have z : ∀ (x : Config (n+1)) j, j ≠ i → R ≤ ‖x j‖ → ψ (update x i y) = 0 := fun x j hj c =>
    hR _ (c.trans (by simpa [hj] using norm_le_pi_norm (update x i y) j))
  obtain ⟨f, tf, f1, f2, f3⟩ := far_test (R + 1/δ) δ hδ
  --> f : Space → ℝ;  tf : Test f;  f1 : 0 < ∫ (y : Space), f y ^ 2
  --> f2 : ∫ (y : Space), gradSq f y ≤ δ * ∫ (y : Space), f y ^ 2
  --> f3 : ∀ (y : Space), ‖y‖ < R + 1 / δ → f y = 0
  have δ' : 0 < 1/δ := by positivity
  have sm : ContDiff ℝ (⊤ : ℕ∞) fun x : Config (n+1) => ψ (update x i y) := by
    refine h.smooth.comp (contDiff_pi.2 fun j => ?_)
    --> j : Fin (n + 1)  ⊢ ContDiff ℝ ↑⊤ fun x => update x i y j
    by_cases c : j = i <;> simp only [update_apply, c, if_true, if_false] <;> fun_prop
  have sf : ContDiff ℝ (⊤ : ℕ∞) fun x : Config (n+1) => f (x i) := tf.smooth.comp (by fun_prop)
  let u := fun x : Config (n+1) => f (x i) * ψ (update x i y)
  have tu : Test u := by
    obtain ⟨S, S0, hS⟩ := tf.compact.exists_pos_le_norm
    --> S : ℝ;  S0 : 0 < S;  hS : ∀ (x : Space), S ≤ ‖x‖ → f x = 0
    refine ⟨sf.mul sm, .intro (isCompact_closedBall 0 (max R S)) fun x hx => ?_⟩
    --> x : Config (n + 1);  hx : x ∉ Metric.closedBall 0 (max R S)  ⊢ u x = 0
    rw [mem_closedBall_zero_iff, pi_norm_le_iff_of_nonneg (by positivity)] at hx
    --> hx : ¬∀ (i : Fin (n + 1)), ‖x i‖ ≤ max R S
    push Not at hx
    --> hx : ∃ i, max R S < ‖x i‖
    obtain ⟨j, hj⟩ := hx
    --> j : Fin (n + 1);  hj : max R S < ‖x j‖
    rw [max_lt_iff] at hj
    --> hj : R < ‖x j‖ ∧ S < ‖x j‖
    by_cases c : j = i
    --> c : j = i
    · simp [u, hS _ (c ▸ hj.2.le : S ≤ ‖x i‖)]
    --> c : ¬j = i
    · simp [u, z x j c hj.1.le]
  have pos := sep_pos (L := L) (up := up) tu i (by
    --> ⊢ ∀ (p : ℕ), (spinPerm (n + 1) up p) i = i → ∀ (x : Fin (n + 1) → Space), u (x ∘ ⇑(spinPerm (n + 1) up p)) = Numerics.qm_perm_sign (n + 1) up p * u x
    intro q c x
    --> q : ℕ;  c : (spinPerm (n + 1) up q) i = i;  x : Fin (n + 1) → Space
    --> ⊢ u (x ∘ ⇑(spinPerm (n + 1) up q)) = Numerics.qm_perm_sign (n + 1) up q * u x
    have := update_comp_eq_of_injective x (spinPerm _ up q).injective i y
    --> this : update x ((spinPerm (n + 1) up q) i) y ∘ ⇑(spinPerm (n + 1) up q) = update (x ∘ ⇑(spinPerm (n + 1) up q)) i y
    simp only [u, ← this, comp_apply, c, pauli_spinPerm p]; ring) (by
    --> ⊢ ∀ (σ : Equiv.Perm (Fin (n + 1))), σ i ≠ i → ∀ (x : Config (n + 1)), u =ᶠ[nhds x] 0 ∨ (fun x => u (x ∘ ⇑σ)) =ᶠ[nhds x] 0
    intro σ c x
    --> σ : Equiv.Perm (Fin (n + 1));  c : σ i ≠ i;  x : Config (n + 1)
    by_cases d : R < ‖x (σ i)‖
    --> d : R < ‖x (σ i)‖
    · left
      --> ⊢ u =ᶠ[nhds x] 0
      filter_upwards [(isOpen_lt continuous_const (show Continuous fun w : Config (n+1) => ‖w (σ i)‖ by fun_prop)).mem_nhds d] with w hw
      --> w : Config (n + 1);  hw : R < ‖w (σ i)‖  ⊢ u w = 0 w
      simp [u, z w _ c (le_of_lt hw)]
    --> d : ¬R < ‖x (σ i)‖
    · right
      --> ⊢ (fun x => u (x ∘ ⇑σ)) =ᶠ[nhds x] 0
      filter_upwards [(isOpen_lt (show Continuous fun w : Config (n+1) => ‖w (σ i)‖ by fun_prop) continuous_const).mem_nhds (show ‖x (σ i)‖ < R + 1/δ by linarith)] with w hw
      --> w : Config (n + 1);  hw : ‖w (σ i)‖ < R + 1 / δ  ⊢ u (w ∘ ⇑σ) = 0 w
      simp [u, f3 _ hw])
  --> pos : 0 ≤ ∫ (x : Config (n + 1)), den (VV (n + 1) up L) u u x
  have pu : ∀ j k x, pd (unitOf j k) u x = if j = i then pd (unit k) f (x i) * ψ (update x i y) else f (x i) * pd (unitOf j k) ψ (update x i y) := by
    intro j k x
    --> j : Fin (n + 1);  k : Fin 3;  x : Config (n + 1)
    have : pd (unitOf j k) (fun x => ψ (update x i y)) x = if j = i then 0 else pd (unitOf j k) ψ (update x i y) := by
      apply pd_of_line (dif sm _)
      --> ⊢ HasDerivAt (fun t => ψ (update (x + t • unitOf j k) i y)) (if j = i then 0 else pd (unitOf j k) ψ (update x i y)) 0
      split_ifs with c
      --> c : j = i  ⊢ HasDerivAt (fun t => ψ (update (x + t • unitOf j k) i y)) 0 0
      · have e : ∀ t : ℝ, update (x + t • unitOf j k) i y = update x i y := by
          intro t; funext l; /-> t : ℝ;  l : Fin (n + 1)  ⊢ update (x + t • unitOf j k) i y l = update x i y l -/ by_cases d : l = i <;> simp [unitOf, c, d]
        simp only [e]; /-> ⊢ HasDerivAt (fun t => ψ (update x i y)) 0 0 -/ exact hasDerivAt_const _ _
      --> c : ¬j = i
      --> ⊢ HasDerivAt (fun t => ψ (update (x + t • unitOf j k) i y)) (pd (unitOf j k) ψ (update x i y)) 0
      · have e : ∀ t : ℝ, update (x + t • unitOf j k) i y = update x i y + t • unitOf j k := by
          intro t; funext l; /-> t : ℝ;  l : Fin (n + 1)  ⊢ update (x + t • unitOf j k) i y l = (update x i y + t • unitOf j k) l -/ by_cases d : l = i <;> simp [unitOf, Ne.symm c, d]
        simp only [e]; /-> ⊢ HasDerivAt (fun t => ψ (update x i y + t • unitOf j k)) (pd (unitOf j k) ψ (update x i y)) 0 -/ exact (dif h.smooth _).hasFDerivAt.hasLineDerivAt _
    rw [pd_mul (dif sf _) (dif sm _), this, pd_particle _ _ _ (dif tf.smooth _)]
    --> ⊢ ((if i = j then pd (unit k) f (x i) else 0) * ψ (update x i y) + f (x i) * if j = i then 0 else pd (unitOf j k) ψ (update x i y)) = …
    grind
  have A := prodI i y (fun y => f y ^ 2) _ (by fun_prop) I1
  --> A : Integrable (fun x => f (x i) ^ 2 * RR up L i ψ (update x i y)) volume ∧ ∫ (x : Config (n + 1)), f (x i) ^ 2 * RR up L i ψ (update x i y) = (∫ (y : Space), f y ^ 2) * ∫ (z : Config n), RR up L i ψ (i.insertNth y z)
  have ig : Integrable (gradSq f) := by unfold gradSq; /-> ⊢ Integrable (fun x => ∑ k, pd (unit k) f x ^ 2) volume -/ fun_prop
  have B := prodI i y (fun y => gradSq f y / 2 + (n+1) * δ * f y ^ 2) (fun x => ψ x ^ 2) ((ig.div_const 2).add (by fun_prop)) I2
  --> B : Integrable (fun x => (gradSq f (x i) / 2 + (↑n + 1) * δ * f (x i) ^ 2) * ψ (update x i y) ^ 2) volume ∧ ∫ (x : Config (n + 1)), (gradSq f (x i) / 2 + (↑n + 1) * δ * f (x i) ^ 2) * ψ (update x i y) ^ 2 = (∫ (y : Space), gradSq f y / 2 + (↑n + 1) * δ * f y ^ 2) * ∫ (z : Config n), ψ (i.insertNth y z) ^ 2
  have H := pos.trans (integral_mono (den_int VV_w tu.trial tu.trial) (A.1.add B.1) fun x => by
    --> x : Config (n + 1)
    --> ⊢ den (VV (n + 1) up L) u u x ≤ ((fun x => f (x i) ^ 2 * RR up L i ψ (update x i y)) + fun x => (gradSq f (x i) / 2 + (↑n + 1) * δ * f (x i) ^ 2) * ψ (update x i y) ^ 2) x
    have a : gradSqOf i u x = gradSq f (x i) * ψ (update x i y) ^ 2 := by simp [gradSqOf, gradSq, pu, mul_pow, sum_mul]
    have b : ∀ j ∈ univ.erase i, gradSqOf j u x = f (x i) ^ 2 * gradSqOf j ψ (update x i y) := fun j hj => by
      --> j : Fin (n + 1);  hj : j ∈ univ.erase i  ⊢ gradSqOf j u x = f (x i) ^ 2 * gradSqOf j ψ (update x i y)
      simp [gradSqOf, pu, mul_pow, mul_sum, ne_of_mem_erase hj]
    have c : PP L i x * u x ^ 2 ≤ (n+1) * δ * u x ^ 2 := by
      by_cases e : u x = 0
      --> e : u x = 0
      · simp [e]
      --> e : ¬u x = 0
      obtain ⟨e1, e2⟩ := mul_ne_zero_iff.1 e
      --> e1 : f (x i) ≠ 0;  e2 : ψ (update x i y) ≠ 0
      gcongr
      --> ⊢ PP L i x ≤ (↑n + 1) * δ
      have : ∑ j, 1 / ‖x i - x j‖ ≤ ∑ j : Fin (n+1), δ := sum_le_sum fun j _ => by
        --> j : Fin (n + 1);  x✝ : j ∈ univ  ⊢ 1 / ‖x i - x j‖ ≤ δ
        by_cases c : j = i
        --> c : j = i
        · simp [c, hδ.le]
        --> c : ¬j = i
        have := mt (f3 _) e1; have := mt (z x j c) e2; have := norm_sub_norm_le (x i) (x j)
        --> this✝¹ : ¬‖x i‖ < R + 1 / δ;  this✝ : ¬R ≤ ‖x j‖;  this : ‖x i‖ - ‖x j‖ ≤ ‖x i - x j‖
        rw [one_div_le (by linarith) hδ]; /-> ⊢ 1 / δ ≤ ‖x i - x j‖ -/ linarith
      rw [sum_const, card_fin, nsmul_eq_mul] at this
      --> this : ∑ j, 1 / ‖x i - x j‖ ≤ ↑(n + 1) * δ
      push_cast at this
      --> this : ∑ j, 1 / ‖x i - x j‖ ≤ (↑n + 1) * δ
      unfold PP; /-> ⊢ ∑ j, 1 / ‖x i - x j‖ - vn L (x i) ≤ (↑n + 1) * δ -/ linarith [hL (x i)]
    simp only [Pi.add_apply, RR]
    --> ⊢ den (VV (n + 1) up L) u u x ≤ f (x i) ^ 2 * ((∑ j ∈ univ.erase i, gradSqOf j ψ (update x i y)) / 2 + (VV (n + 1) up L (update x i y) - PP L i (update x i y)) * ψ (update x i y) ^ 2) + …
    rw [den_self, ← add_sum_erase _ _ (mem_univ i), a, sum_congr rfl b, ← mul_sum, rest_inv]
    --> ⊢ (gradSq f (x i) * ψ (update x i y) ^ 2 + f (x i) ^ 2 * ∑ i_1 ∈ univ.erase i, gradSqOf i_1 ψ (update x i y)) / 2 + VV (n + 1) up L x * u x ^ 2 ≤ f (x i) ^ 2 * (… + (VV (n + 1) up L x - PP L i x) * ψ (update x i y) ^ 2) + …
    simp only [u] at c ⊢; /-> c : PP L i x * (f (x i) * ψ (update x i y)) ^ 2 ≤ (↑n + 1) * δ * (f (x i) * ψ (update x i y)) ^ 2  ⊢ … + VV (n + 1) up L x * (f (x i) * ψ (update x i y)) ^ 2 ≤ f (x i) ^ 2 * ((∑ i_1 ∈ univ.erase i, gradSqOf i_1 ψ (update x i y)) / 2 + …) + … -/ linarith)
  --> H : 0 ≤ ∫ (x : Config (n + 1)), ((fun x => f (x i) ^ 2 * RR up L i ψ (update x i y)) + fun x => (gradSq f (x i) / 2 + (↑n + 1) * δ * f (x i) ^ 2) * ψ (update x i y) ^ 2) x
  rw [integral_add' A.1 B.1, A.2, B.2, integral_add (ig.div_const 2) (by fun_prop), integral_div, integral_const_mul] at H
  --> H : 0 ≤ ((∫ (y : Space), f y ^ 2) * ∫ (z : Config n), RR up L i ψ (i.insertNth y z)) + ((∫ (a : Space), gradSq f a) / 2 + (↑n + 1) * δ * ∫ (a : Space), f a ^ 2) * ∫ (z : Config n), ψ (i.insertNth y z) ^ 2
  have q : 0 ≤ ∫ z : Config n, ψ (i.insertNth y z) ^ 2 := integral_nonneg fun _ => sq_nonneg _
  rw [← mul_nonneg_iff_of_pos_left f1]
  --> ⊢ 0 ≤ (∫ (y : Space), f y ^ 2) * (… + …)
  nlinarith [mul_le_mul_of_nonneg_right f2 q, mul_nonneg (mul_pos hδ f1).le q]
lemma RR_int {ψ : Config N → ℝ} (h : Test ψ) (i : Fin N) : Integrable (RR up L i ψ) := by
  unfold RR gradSqOf; /-> ⊢ Integrable (fun x => (∑ j ∈ univ.erase i, ∑ k, pd (unitOf j k) ψ x ^ 2) / 2 + (VV N up L x - PP L i x) * ψ x ^ 2) volume -/ fun_prop
lemma bdd {g : Space → ℝ} (h : Rapid g) : ∃ C, ∀ x, |g x| ≤ C := by simpa using h.decay 0
lemma gint {F : Config N → ℝ} (h : Integrable F) {g : Space → ℝ} (hg : Rapid g) (i : Fin N) : Integrable fun x => g (x i) * F x := by
  obtain ⟨C, c⟩ := bdd hg
  --> C : ℝ;  c : ∀ (x : Space), |g x| ≤ C
  exact h.bdd_mul (hg.measurable.comp (measurable_pi_apply i)).aestronglyMeasurable (.of_forall fun x => c _)
lemma RR_pos (hL : ∀ y, 0 ≤ vn L y) {ψ : Config (n+1) → ℝ} (h : Test ψ) (p : Pauli up ψ) (i : Fin (n+1))
    {g : Space → ℝ} (hg : Rapid g) (g0 : ∀ y, 0 ≤ g y) : 0 ≤ ∫ x, g (x i) * RR up L i ψ x := by
  rw [(fub i (gint (RR_int h i) hg i)).2]
  --> ⊢ 0 ≤ ∫ (y : Space) (z : Config n), g (i.insertNth y z i) * RR up L i ψ (i.insertNth y z)
  apply integral_nonneg_of_ae
  --> ⊢ 0 ≤ᵐ[volume] fun x => ∫ (z : Config n), g (i.insertNth x z i) * RR up L i ψ (i.insertNth x z)
  filter_upwards [(fub i (RR_int (up := up) (L := L) h i)).1, (fub i (F := fun x => ψ x ^ 2) (by fun_prop)).1] with y a b
  --> y : Space;  a : Integrable (fun z => RR up L i ψ (i.insertNth y z)) volume
  --> b : Integrable (fun z => ψ (i.insertNth y z) ^ 2) volume
  --> ⊢ 0 y ≤ ∫ (z : Config n), g (i.insertNth y z i) * RR up L i ψ (i.insertNth y z)
  simp only [Fin.insertNth_apply_same, integral_const_mul]
  --> ⊢ 0 y ≤ g y * ∫ (a : Config n), RR up L i ψ (i.insertNth y a)
  refine mul_nonneg (g0 y) (le_of_forall_pos_le_add fun e he => ?_)
  --> e : ℝ;  he : 0 < e  ⊢ 0 ≤ (∫ (a : Config n), RR up L i ψ (i.insertNth y a)) + e
  obtain ⟨d, d0, hd⟩ := exists_pos_mul_lt he ((n+2) * ∫ z : Config n, ψ (i.insertNth y z) ^ 2)
  --> d : ℝ;  d0 : 0 < d;  hd : ((↑n + 2) * ∫ (z : Config n), ψ (i.insertNth y z) ^ 2) * d < e
  linarith [slice_pos hL h p i y a b d0]
lemma tmul {G ψ : Config N → ℝ} (g : ContDiff ℝ (⊤ : ℕ∞) G) (h : Test ψ) : Test fun x => G x * ψ x := ⟨g.mul h.smooth, h.compact.mul_left⟩
lemma mul_bound {G V : Config N → ℝ} (hV : Mild V) (g : ContDiff ℝ (⊤ : ℕ∞) G) (A : ℝ) (B : Fin 3 → ℝ) (a : ∀ x, |G x| ≤ A)
    (b : ∀ i k x, |pd (unitOf i k) G x| ≤ B k) : ∃ M, ∀ ψ, Test ψ → ∫ x, ψ x ^ 2 = 1 → ∫ x, den V ψ ψ x ≤ 1 →
    ∫ x, den V (fun x => G x * ψ x) (fun x => G x * ψ x) x ≤ M := by
  obtain ⟨C, c⟩ := hV.small (1/4) (by norm_num)
  --> C : ℝ
  --> c : ∀ (ψ : Config N → ℝ), Test ψ → ∫ (x : Config N), |V x| * ψ x ^ 2 ≤ (1 / 4 * ∑ i, ∫ (x : Config N), gradSqOf i ψ x) + C * ∫ (x : Config N), ψ x ^ 2
  have w := hV.weight
  --> w : Weight V
  refine ⟨A^2 * (5 + 6*C) + ∑ i : Fin N, ∑ k, B k ^ 2, fun ψ h o e => ?_⟩
  --> ψ : Config N → ℝ;  h : Test ψ;  o : ∫ (x : Config N), ψ x ^ 2 = 1
  --> e : ∫ (x : Config N), den V ψ ψ x ≤ 1
  --> ⊢ ∫ (x : Config N), den V (fun x => G x * ψ x) (fun x => G x * ψ x) x ≤ A ^ 2 * (5 + 6 * C) + ∑ i, ∑ k, B k ^ 2
  have c := c ψ h
  --> c : ∫ (x : Config N), |V x| * ψ x ^ 2 ≤ (1 / 4 * ∑ i, ∫ (x : Config N), gradSqOf i ψ x) + C * ∫ (x : Config N), ψ x ^ 2
  have i1 : Integrable fun x => ∑ i, gradSqOf i ψ x := by unfold gradSqOf; /-> ⊢ Integrable (fun x => ∑ i, ∑ k, pd (unitOf i k) ψ x ^ 2) volume -/ fun_prop
  have i2 : Integrable fun x => V x * ψ x ^ 2 := by fun_prop
  have i3 : Integrable fun x => |V x| * ψ x ^ 2 := by simpa using i2.abs
  have i4 : Integrable fun x => ψ x ^ 2 := by fun_prop
  rw [← integral_finsetSum _ (by intros; unfold gradSqOf; fun_prop), o] at c
  --> c : ∫ (x : Config N), |V x| * ψ x ^ 2 ≤ (1 / 4 * ∫ (a : Config N), ∑ i, gradSqOf i ψ a) + C * 1
  simp only [den_self] at e
  --> e : ∫ (x : Config N), (∑ j, gradSqOf j ψ x) / 2 + V x * ψ x ^ 2 ≤ 1
  rw [integral_add (i1.div_const 2) i2, integral_div] at e
  --> e : (∫ (a : Config N), ∑ i, gradSqOf i ψ a) / 2 + ∫ (a : Config N), V a * ψ a ^ 2 ≤ 1
  have l : |∫ x, V x * ψ x ^ 2| ≤ ∫ x, |V x| * ψ x ^ 2 := abs_integral_le_integral_abs.trans (by simp)
  have t := (tmul g h).trial
  --> t : Trial fun x => G x * ψ x
  refine (integral_mono (den_int w t t) (((i1.add i3).const_mul (A^2)).add (i4.const_mul (∑ i : Fin N, ∑ k, B k ^ 2))) fun x => ?_).trans ?_
  --> x : Config N
  --> ⊢ … ≤ ((fun x => A ^ 2 * ((fun x => ∑ i, gradSqOf i ψ x) + fun x => |V x| * ψ x ^ 2) x) + fun x => (∑ i, ∑ k, B k ^ 2) * ψ x ^ 2) x
  · have a2 := sq_le_sq.2 ((a x).trans (le_abs_self _))
    --> a2 : G x ^ 2 ≤ A ^ 2
    have : (∑ j, gradSqOf j (fun x => G x * ψ x) x) / 2 ≤ A^2 * (∑ j, gradSqOf j ψ x) + (∑ i : Fin N, ∑ k, B k ^ 2) * ψ x ^ 2 := by
      simp only [gradSqOf, sum_div, mul_sum, sum_mul, ← sum_add_distrib]
      --> ⊢ ∑ x_1, ∑ i, pd (unitOf x_1 i) (fun x => G x * ψ x) x ^ 2 / 2 ≤ ∑ x_1, ∑ x_2, (A ^ 2 * pd (unitOf x_1 x_2) ψ x ^ 2 + B x_2 ^ 2 * ψ x ^ 2)
      refine sum_le_sum fun i _ => sum_le_sum fun k _ => ?_
      --> i : Fin N;  x✝¹ : i ∈ univ;  k : Fin 3;  x✝ : k ∈ univ
      --> ⊢ pd (unitOf i k) (fun x => G x * ψ x) x ^ 2 / 2 ≤ A ^ 2 * pd (unitOf i k) ψ x ^ 2 + B k ^ 2 * ψ x ^ 2
      rw [pd_mul (dif g _) (dif h.smooth _)]
      --> ⊢ (pd (unitOf i k) G x * ψ x + G x * pd (unitOf i k) ψ x) ^ 2 / 2 ≤ …
      have b2 := sq_le_sq.2 ((b i k x).trans (le_abs_self _))
      --> b2 : pd (unitOf i k) G x ^ 2 ≤ B k ^ 2
      linarith [mul_le_mul_of_nonneg_right a2 (sq_nonneg (pd (unitOf i k) ψ x)), mul_le_mul_of_nonneg_right b2 (sq_nonneg (ψ x)), sq_nonneg (pd (unitOf i k) G x * ψ x - G x * pd (unitOf i k) ψ x)]
    have v : V x * (G x ^ 2 * ψ x ^ 2) ≤ |V x| * (A^2 * ψ x ^ 2) := mul_le_mul (le_abs_self _) (mul_le_mul_of_nonneg_right a2 (sq_nonneg _)) (by positivity) (by positivity)
    simp only [den_self, Pi.add_apply]; /-> ⊢ (∑ j, gradSqOf j (fun x => G x * ψ x) x) / 2 + V x * (G x * ψ x) ^ 2 ≤ A ^ 2 * (∑ i, gradSqOf i ψ x + |V x| * ψ x ^ 2) + (∑ i, ∑ k, B k ^ 2) * ψ x ^ 2 -/ linarith
  --> ⊢ ∫ (x : Config N), ((fun x => A ^ 2 * ((fun x => ∑ i, gradSqOf i ψ x) + fun x => |V x| * ψ x ^ 2) x) + fun x => (∑ i, ∑ k, B k ^ 2) * ψ x ^ 2) x ≤ …
  · rw [integral_add' ((i1.add i3).const_mul _) (i4.const_mul _), integral_const_mul, integral_const_mul, integral_add' i1 i3, o, mul_one]
    --> ⊢ A ^ 2 * ((∫ (a : Config N), ∑ i, gradSqOf i ψ a) + ∫ (a : Config N), |V a| * ψ a ^ 2) + ∑ i, ∑ k, B k ^ 2 ≤ …
    gcongr _ * ?_ + _
    --> ⊢ (∫ (a : Config N), ∑ i, gradSqOf i ψ a) + ∫ (a : Config N), |V a| * ψ a ^ 2 ≤ 5 + 6 * C
    linarith [(abs_le.1 l).1]
def LL (L : List (ℝ × Space)) (g : Space → ℝ) (i : Fin N) (ψ : Config N → ℝ) (x : Config N) : ℝ :=
  g (x i) * (gradSqOf i ψ x / 2 + PP L i x * ψ x ^ 2) + (∑ k, pd (unit k) g (x i) * (ψ x * pd (unitOf i k) ψ x)) / 2
lemma LL_int {g : Space → ℝ} (hg : Trial g) (i : Fin N) {ψ : Config N → ℝ} (h : Test ψ) : Integrable (LL L g i ψ) :=
  (gint (by unfold gradSqOf; fun_prop) hg.rapid i).add ((integrable_finsetSum _ fun k _ => gint (by fun_prop) (by fun_prop) i).div_const 2)
theorem removal (up : ℕ) (hL : ∀ y, 0 ≤ vn L y) {g : Space → ℝ} (hg : Trial g) (sg : ContDiff ℝ (⊤ : ℕ∞) g) (g0 : ∀ y, 0 ≤ g y)
    {δ : ℝ} (hδ : 0 < δ) : ∃ ψ : Config (n+1) → ℝ, Test ψ ∧ Pauli up ψ ∧ ∫ x, ψ x ^ 2 = 1 ∧
    ∫ x, den (VV _ up L) ψ ψ x ≤ δ ∧ ∑ i, ∫ x, LL L g i ψ x ≤ δ := by
  let G := fun x : Config (n+1) => ∑ i, g (x i)
  have sG : ContDiff ℝ (⊤ : ℕ∞) G := by fun_prop
  have dg := dif sg
  --> dg : Differentiable ℝ g
  have pG : ∀ i k x, pd (unitOf i k) G x = pd (unit k) g (x i) := by
    intro i k x
    --> i : Fin (n + 1);  k : Fin 3;  x : Config (n + 1)
    simp (disch := fun_prop) only [G, pd_sum, pd_particle _ _ _ (dg _)]; /-> ⊢ (∑ x_1, if x_1 = i then pd (unit k) g (x x_1) else 0) = pd (unit k) g (x i) -/ simp
  obtain ⟨A, a⟩ := bdd hg.rapid
  --> A : ℝ;  a : ∀ (x : Space), |g x| ≤ A
  choose B b using fun k => bdd (g := pd (unit k) g) (by fun_prop)
  --> B : Fin 3 → ℝ;  b : ∀ (k : Fin 3) (x : Space), |pd (unit k) g x| ≤ B k
  obtain ⟨M, m⟩ := mul_bound (VV_mild (up := up) (L := L)) sG _ B (fun x => (abs_sum_le_sum_abs _ _).trans (sum_le_sum fun i _ => a (x i))) (fun i k x => pG i k x ▸ b k _)
  --> M : ℝ
  --> m : ∀ (ψ : Config (n + 1) → ℝ), Test ψ → ∫ (x : Config (n + 1)), ψ x ^ 2 = 1 → ∫ (x : Config (n + 1)), den (VV (n + 1) up L) ψ ψ x ≤ 1 → ∫ (x : Config (n + 1)), den (VV (n + 1) up L) (fun x => G x * ψ x) (fun x => G x * ψ x) x ≤ M
  obtain ⟨t, t0, ht⟩ := exists_pos_mul_lt hδ M
  --> t : ℝ;  t0 : 0 < t;  ht : M * t < δ
  have e0 : 0 < min 1 (min δ (t*δ)) := by positivity
  have := mt ((regular_molecule (n+1) up L).le_groundEnergy_iff_states).2 (lt_add_of_pos_right _ e0).not_ge
  --> this : ¬∀ (ψ : (Fin (n + 1) → Space) → ℝ), (molecule (n + 1) up L).IsState ψ → (molecule (n + 1) up L).groundEnergy + min 1 (min δ (t * δ)) ≤ (molecule (n + 1) up L).energy ψ
  push Not at this
  --> this : ∃ ψ, (molecule (n + 1) up L).IsState ψ ∧ (molecule (n + 1) up L).energy ψ < …
  obtain ⟨ψ, ⟨s, c, p, o⟩, e⟩ := this
  --> ψ : (Fin (n + 1) → Space) → ℝ
  --> e : (molecule (n + 1) up L).energy ψ < (molecule (n + 1) up L).groundEnergy + min 1 (min δ (t * δ))
  --> s : ContDiff ℝ (↑⊤) ψ;  c : HasCompactSupport ψ;  p : (molecule (n + 1) up L).Allowed ψ
  --> o : ∫ (x : Fin (n + 1) → Space), ψ x ^ 2 = 1
  have h : Test ψ := ⟨s, c⟩
  have e' : ∫ x, den (VV _ up L) ψ ψ x ≤ min 1 (min δ (t*δ)) := by
    rw [den_form h.trial h.trial, form_self]; simp only [← sq, o]; /-> ⊢ (molecule (n + 1) up L).energy ψ - (molecule (n + 1) up L).groundEnergy * 1 ≤ min 1 (min δ (t * δ)) -/ linarith
  --> e' : ∫ (x : Config (n + 1)), den (VV (n + 1) up L) ψ ψ x ≤ min 1 (min δ (t * δ))
  simp only [le_min_iff] at e'
  --> e' : … ≤ 1 ∧ ∫ (x : Config (n + 1)), den (VV (n + 1) up L) ψ ψ x ≤ δ ∧ ∫ (x : Config (n + 1)), den (VV (n + 1) up L) ψ ψ x ≤ t * δ
  refine ⟨ψ, h, p, o, e'.2.1, ?_⟩
  --> ⊢ ∑ i, ∫ (x : Config (n + 1)), LL L g i ψ x ≤ δ
  have m := m ψ h o e'.1
  --> m : ∫ (x : Config (n + 1)), den (VV (n + 1) up L) (fun x => G x * ψ x) (fun x => G x * ψ x) x ≤ M
  have T := tmul sG h
  --> T : Test fun x => G x * ψ x
  have X : ∑ i, ∫ x, LL L g i ψ x ≤ ∫ x, den (VV _ up L) (fun x => G x * ψ x) ψ x := by
    have : ∀ x, den (VV _ up L) (fun x => G x * ψ x) ψ x = ∑ i, (LL L g i ψ x + g (x i) * RR up L i ψ x) := by
      intro x
      --> x : Config (n + 1)
      trans ∑ i, (g (x i) * den (VV _ up L) ψ ψ x + (∑ k, pd (unit k) g (x i) * (ψ x * pd (unitOf i k) ψ x)) / 2)
      --> ⊢ … = ∑ i, (g (x i) * den (VV (n + 1) up L) ψ ψ x + (∑ k, pd (unit k) g (x i) * (ψ x * pd (unitOf i k) ψ x)) / 2)
      · simp only [den, pd_mul (dif sG _) (dif s _), pG, add_mul, mul_assoc, sum_add_distrib, ← sum_mul, ← mul_sum, ← sum_div]
        --> ⊢ (∑ x_1, ∑ x_2, pd (unit x_2) g (x x_1) * (ψ x * pd (unitOf x_1 x_2) ψ x) + G x * ∑ i, ∑ i_1, pd (unitOf i i_1) ψ x * pd (unitOf i i_1) ψ x) / 2 + VV (n + 1) up L x * (G x * (ψ x * ψ x)) = (∑ i, g (x i)) * ((∑ i, ∑ k, pd (unitOf i k) ψ x * pd (unitOf i k) ψ x) / 2 + VV (n + 1) up L x * (ψ x * ψ x)) + (∑ i, ∑ k, …) / 2
        simp only [G]; /-> ⊢ (… + (∑ i, g (x i)) * …) / 2 + VV (n + 1) up L x * ((∑ i, g (x i)) * (ψ x * ψ x)) = … -/ ring
      --> ⊢ ∑ i, (g (x i) * den (VV (n + 1) up L) ψ ψ x + (∑ k, pd (unit k) g (x i) * (ψ x * pd (unitOf i k) ψ x)) / 2) = …
      · refine sum_congr rfl fun i _ => ?_
        --> i : Fin (n + 1);  x✝ : i ∈ univ  ⊢ … + … = LL L g i ψ x + g (x i) * RR up L i ψ x
        simp only [den_self, LL, RR, sum_erase_eq_sub (mem_univ i)]; /-> ⊢ g (x i) * ((∑ j, gradSqOf j ψ x) / 2 + VV (n + 1) up L x * ψ x ^ 2) + … = g (x i) * (gradSqOf i ψ x / 2 + PP L i x * ψ x ^ 2) + (∑ k, pd (unit k) g (x i) * (ψ x * pd (unitOf i k) ψ x)) / 2 + g (x i) * ((∑ j, gradSqOf j ψ x - gradSqOf i ψ x) / 2 + (VV (n + 1) up L x - PP L i x) * ψ x ^ 2) -/ ring
    --> this : ∀ (x : Config (n + 1)), den (VV (n + 1) up L) (fun x => G x * ψ x) ψ x = ∑ i, (LL L g i ψ x + g (x i) * RR up L i ψ x)
    simp only [this]
    --> ⊢ … ≤ ∫ (x : Config (n + 1)), ∑ i, (LL L g i ψ x + g (x i) * RR up L i ψ x)
    rw [integral_finsetSum _ fun i _ => by exact (LL_int hg i h).add (gint (RR_int h i) hg.rapid i)]
    --> ⊢ … ≤ ∑ i, ∫ (a : Config (n + 1)), LL L g i ψ a + g (a i) * RR up L i ψ a
    refine sum_le_sum fun i _ => ?_
    --> i : Fin (n + 1);  x✝ : i ∈ univ
    --> ⊢ ∫ (x : Config (n + 1)), LL L g i ψ x ≤ ∫ (a : Config (n + 1)), LL L g i ψ a + g (a i) * RR up L i ψ a
    rw [integral_add (LL_int hg i h) (gint (RR_int h i) hg.rapid i)]
    --> ⊢ … ≤ (∫ (a : Config (n + 1)), LL L g i ψ a) + ∫ (a : Config (n + 1)), g (a i) * RR up L i ψ a
    linarith [RR_pos hL h p i hg.rapid g0]
  --> X : ∑ i, ∫ (x : Config (n + 1)), LL L g i ψ x ≤ ∫ (x : Config (n + 1)), den (VV (n + 1) up L) (fun x => G x * ψ x) ψ x
  have P : Pauli up fun x => ψ x - t * (G x * ψ x) := by
    intro i j a b x
    --> i j : Fin (n + 1);  a : i ≠ j;  b : ↑i < up ↔ ↑j < up;  x : Fin (n + 1) → Space
    --> ⊢ (fun x => ψ x - t * (G x * ψ x)) (x ∘ ⇑(Equiv.swap i j)) = -(fun x => ψ x - t * (G x * ψ x)) x
    have : G (x ∘ Equiv.swap i j) = G x := Equiv.sum_comp (Equiv.swap i j) fun i => g (x i)
    simp only [this, p i j a b x]; /-> ⊢ -ψ x - t * (G x * -ψ x) = -(ψ x - t * (G x * ψ x)) -/ ring
  obtain ⟨φ, hφ⟩ : ∃ φ : Config (n+1) → ℝ, ∀ x, G x * ψ x = φ x := ⟨_, fun _ => rfl⟩
  simp only [hφ] at P X T m
  --> P : Pauli up fun x => ψ x - t * φ x
  --> X : ∑ i, ∫ (x : Config (n + 1)), LL L g i ψ x ≤ ∫ (x : Config (n + 1)), den (VV (n + 1) up L) (fun x => φ x) ψ x
  --> T : Test fun x => φ x
  --> m : ∫ (x : Config (n + 1)), den (VV (n + 1) up L) (fun x => φ x) (fun x => φ x) x ≤ M
  change Test φ at T
  have H := den_pos (L := L) (by fun_prop) P
  --> H : 0 ≤ ∫ (x : Config (n + 1)), den (VV (n + 1) up L) (fun x => ψ x - t * φ x) (fun x => ψ x - t * φ x) x
  have : ∀ x, den (VV _ up L) (fun x => ψ x - t * φ x) (fun x => ψ x - t * φ x) x = den (VV _ up L) ψ ψ x - 2*t * den (VV _ up L) φ ψ x + t^2 * den (VV _ up L) φ φ x := by
    intro x
    --> x : Config (n + 1)
    have r : ∀ a b : ℝ, (a - t*b) * (a - t*b) = a*a - 2*t*(b*a) + t^2*(b*b) := by intros; /-> ⊢ (a✝ - t * b✝) * (a✝ - t * b✝) = a✝ * a✝ - 2 * t * (b✝ * a✝) + t ^ 2 * (b✝ * b✝) -/ ring
    simp only [den, pd_sub (dif s x) ((dif T.smooth x).const_mul t), pd_const_mul, r, sum_add_distrib, sum_sub_distrib, ← mul_sum]; ring
  --> this : ∀ (x : Config (n + 1)), den (VV (n + 1) up L) (fun x => ψ x - t * φ x) (fun x => ψ x - t * φ x) x = den (VV (n + 1) up L) ψ ψ x - 2 * t * den (VV (n + 1) up L) φ ψ x + t ^ 2 * den (VV (n + 1) up L) φ φ x
  have w := @VV_w (n+1) up L
  --> w : Weight (VV (n + 1) up L)
  have i1 := den_int w h.trial h.trial; have i2 := (den_int w T.trial h.trial).const_mul (2*t); have i3 := den_int w T.trial T.trial
  --> i1 : Integrable (den (VV (n + 1) up L) ψ ψ) volume
  --> i2 : Integrable (fun x => 2 * t * den (VV (n + 1) up L) φ ψ x) volume
  --> i3 : Integrable (den (VV (n + 1) up L) φ φ) volume
  simp only [this] at H
  --> H : 0 ≤ ∫ (x : Config (n + 1)), den (VV (n + 1) up L) ψ ψ x - 2 * t * den (VV (n + 1) up L) φ ψ x + t ^ 2 * den (VV (n + 1) up L) φ φ x
  rw [integral_add (by exact i1.sub i2) (i3.const_mul _), integral_sub i1 i2, integral_const_mul, integral_const_mul] at H
  --> H : 0 ≤ ((∫ (a : Config (n + 1)), den (VV (n + 1) up L) ψ ψ a) - 2 * t * ∫ (a : Config (n + 1)), den (VV (n + 1) up L) φ ψ a) + t ^ 2 * ∫ (a : Config (n + 1)), den (VV (n + 1) up L) φ φ a
  refine X.trans (le_of_mul_le_mul_left ?_ t0)
  --> ⊢ t * ∫ (x : Config (n + 1)), den (VV (n + 1) up L) (fun x => φ x) ψ x ≤ t * δ
  linarith [e'.2.2, mul_le_mul_of_nonneg_left m (sq_nonneg t), mul_lt_mul_of_pos_left ht t0]
end My
end
end

-- Module Body
section
open QM Finset Function
noncomputable section
namespace My
variable {N up : ℕ} {L : List (ℝ × Space)} {ψ : Config N → ℝ} {a b : Space → ℝ}
lemma wint (h : Test ψ) (ha : Weight a) (i : Fin N) : Integrable fun x => a (x i) * ψ x ^ 2 := by
  have : Weight fun x : Config N => a (x i) := ha.comp (by fun_prop)
  have k : ∀ V : Config N → ℝ, Weight V → Integrable fun x => V x * ψ x ^ 2 := by intros; /-> a✝ : Weight V✝  ⊢ Integrable (fun x => V✝ x * ψ x ^ 2) volume -/ fun_prop
  exact k _ this
def eff (a v : Space → ℝ) (y : Space) : ℝ := a y ^ 2 * v y - gradSq a y / 2
lemma eff_w (h : Trial a) (hb : Weight b) : Weight (eff a b) := by unfold eff gradSq; /-> ⊢ Weight fun y => a y ^ 2 * b y - (∑ k, pd (unit k) a y ^ 2) / 2 -/ fun_prop
def FF (L : List (ℝ × Space)) (a v : Space → ℝ) (i : Fin N) (ψ : Config N → ℝ) (x : Config N) : ℝ :=
  a (x i) ^ 2 * (PP L i x * ψ x ^ 2) + eff a v (x i) * ψ x ^ 2
lemma FF_int (h : Test ψ) (ha : Trial a) (hb : Weight b) (i : Fin N) : Integrable (FF L a b i ψ) :=
  (gint (g := fun y => a y ^ 2) (by fun_prop) (by fun_prop) i).add (wint h (eff_w ha hb) i)
lemma piece {ι : Type} [DecidableEq ι] (t : Finset ι) (w : ι → ℝ) (f : ι → Space → ℝ) (hf : ∀ q ∈ t, Trial (f q))
    (h : Test ψ) (ha : Trial a) (sa : ContDiff ℝ (⊤ : ℕ∞) a) {v : Space → ℝ} (hv : Weight v) (e : ℝ)
    (H : ∀ u, Test u → e * (∫ y, u y ^ 2) - ∑ q ∈ t, w q * (∫ y, f q y * u y) ^ 2 ≤ form₁ v u u) (i : Fin N) :
    ∫ x, FF L a (fun y => e - v y) i ψ x ≤ (∫ x, LL L (fun y => a y * a y) i ψ x) +
      ∑ q ∈ t, w q * rdm₁ ψ i (fun y => f q y * a y) (fun y => f q y * a y) := by
  have s : ContDiff ℝ (⊤ : ℕ∞) fun x : Config N => a (x i) := by fun_prop
  have T := tmul s h
  --> T : Test fun x => a (x i) * ψ x
  have K := lift₁ (t := t) (M := fun p q => if p = q then w p else 0) (f := f) (e := e) T i hv (fun q hq => by have := hf q hq; fun_prop) (fun u hu => by
    --> u : Space → ℝ;  hu : Test u
    --> ⊢ e * ∫ (y : Space), u y ^ 2 ≤ form₁ v u u + ∑ a ∈ t, ∑ b ∈ t, (if a = b then w a else 0) * ((∫ (y : Space), f a y * u y) * ∫ (y : Space), f b y * u y)
    simpa +contextual [sq] using H u hu)
  --> K : e * ∫ (x : Config N), (a (x i) * ψ x) ^ 2 ≤ ((∫ (x : Config N), gradSqOf i (fun x => a (x i) * ψ x) x) / 2 + ∫ (x : Config N), v (x i) * (a (x i) * ψ x) ^ 2) + ∑ a_1 ∈ t, ∑ b ∈ t, (if a_1 = b then w a_1 else 0) * rdm₁ (fun x => a (x i) * ψ x) i (f a_1) (f b)
  have r : ∀ q, rdm₁ (fun x => a (x i) * ψ x) i (f q) (f q) = rdm₁ ψ i (fun y => f q y * a y) (fun y => f q y * a y) := by
    simp [rdm₁, mul_assoc]
  simp +contextual only [ite_mul, zero_mul, sum_ite_eq, if_true, r] at K
  --> K : … ≤ … + ∑ x ∈ t, w x * rdm₁ ψ i (fun y => f x y * a y) fun y => f x y * a y
  have i1 : Integrable fun x => gradSqOf i (fun x => a (x i) * ψ x) x / 2 := by
    generalize (fun x : Config N => a (x i) * ψ x) = φ at T; unfold gradSqOf; /-> φ : Config N → ℝ;  T : Test φ  ⊢ Integrable (fun x => (∑ k, pd (unitOf i k) φ x ^ 2) / 2) volume -/ fun_prop
  have i2 := wint T hv i
  --> i2 : Integrable (fun x => v (x i) * (a (x i) * ψ x) ^ 2) volume
  have i3 := wint (a := fun _ => e) T (by fun_prop) i
  --> i3 : Integrable (fun x => e * (a (x i) * ψ x) ^ 2) volume
  have i4 := FF_int (L := L) (b := fun y => e - v y) h ha (by fun_prop) i
  --> i4 : Integrable (FF L a (fun y => e - v y) i ψ) volume
  have i5 := LL_int (L := L) (g := fun y => a y * a y) (by fun_prop) i h
  --> i5 : Integrable (LL L (fun y => a y * a y) i ψ) volume
  have E := integral_mono ((i1.add i2).add i4) (i5.add i3) fun x => by
    --> x : Config N
    --> ⊢ (((fun x => gradSqOf i (fun x => a (x i) * ψ x) x / 2) + fun x => v (x i) * (a (x i) * ψ x) ^ 2) + FF L a (fun y => e - v y) i ψ) x ≤ (LL L (fun y => a y * a y) i ψ + fun x => e * (a (x i) * ψ x) ^ 2) x
    simp only [Pi.add_apply, FF, LL, eff, gradSq, gradSqOf, pd_mul (dif s _) (dif h.smooth _), pd_mul (dif sa _) (dif sa _), pd_particle _ _ _ (dif sa _), if_true, Fin.sum_univ_three]
    linarith
  --> E : ∫ (x : Config N), (((fun x => gradSqOf i (fun x => a (x i) * ψ x) x / 2) + fun x => v (x i) * (a (x i) * ψ x) ^ 2) + FF L a (fun y => e - v y) i ψ) x ≤ ∫ (x : Config N), (LL L (fun y => a y * a y) i ψ + fun x => e * (a (x i) * ψ x) ^ 2) x
  rw [integral_add' (i1.add i2) i4, integral_add' i1 i2, integral_add' i5 i3, integral_div, integral_const_mul] at E
  --> E : ((∫ (a_1 : Config N), gradSqOf i (fun x => a (x i) * ψ x) a_1) / 2 + ∫ (a_1 : Config N), v (a_1 i) * (a (a_1 i) * ψ a_1) ^ 2) + ∫ (a_1 : Config N), FF L a (fun y => e - v y) i ψ a_1 ≤ (∫ (a_1 : Config N), LL L (fun y => a y * a y) i ψ a_1) + e * ∫ (a_1 : Config N), (a (a_1 i) * ψ a_1) ^ 2
  linarith
def BB (z d : ℝ) : ℝ := if d < 0.9 then z / d - z / 0.6 - z ^ 2 / 2 * (1 - d / 0.9) ^ 2 else 0
lemma w_ite (ha : Weight a) (R : Space) : Weight fun y => if ‖y - R‖ < 0.9 then a y else 0 := by
  obtain ⟨n, h⟩ := ha
  --> n : ℕ;  h : Integrable (fun x => a x / (1 + ‖x‖) ^ n) volume
  refine ⟨n, (h.indicator (measurableSet_ball (x := R) (ε := 0.9))).congr (.of_forall fun y => ?_)⟩
  --> y : Space
  --> ⊢ (Metric.ball R 0.9).indicator (fun x => a x / (1 + ‖x‖) ^ n) y = (fun x => (fun y => if ‖y - R‖ < 0.9 then a y else 0) x / (1 + ‖x‖) ^ n) y
  simp [Set.indicator, dist_eq_norm, ite_div]
lemma BB_w (z : ℝ) (R : Space) : Weight fun y => BB z ‖y - R‖ := w_ite (by fun_prop) R
lemma BB_one (z : ℝ) (R : Space) {u : Space → ℝ} (h : Test u) :
    ∫ y, 2 * BB z ‖y - R‖ * u y ^ 2 ≤ ∫ y, (if ‖y - R‖ < 0.9 then 1 else 0) * gradSq u y := by
  refine barta_radial (g := fun r => if r < 0.9 then z * (1 - r / 0.9) else 0) (g' := fun r => if r < 0.9 then z * -(1 / 0.9) else 0) h R (Set.countable_singleton 0.9) ?_ ?_ ?_ (w_ite (by fun_prop) R) (w_ite (by fun_prop) R) ?_ ?_
  --> ⊢ ContinuousOn (fun r => if r < 0.9 then z * (1 - r / 0.9) else 0) (Set.Ioi 0)
  · refine (Continuous.if (fun r hr => ?_) (by fun_prop) continuous_const).continuousOn
    --> r : ℝ;  hr : r ∈ frontier {x | x < 0.9}  ⊢ z * (1 - r / 0.9) = 0
    have : r = 0.9 := frontier_lt_subset_eq continuous_id continuous_const hr
    norm_num [this]
  --> ⊢ ∀ r > 0, r ∉ {0.9} → HasDerivAt (fun r => if r < 0.9 then z * (1 - r / 0.9) else 0) (if r < 0.9 then z * -(1 / 0.9) else 0) r
  · intro r _ c
    --> r : ℝ;  a✝ : r > 0;  c : r ∉ {0.9}
    rcases lt_or_gt_of_ne (show r ≠ 0.9 from c) with c | c
    --> c : r < 0.9
    · rw [if_pos c]
      --> ⊢ HasDerivAt (fun r => if r < 0.9 then z * (1 - r / 0.9) else 0) (z * -(1 / 0.9)) r
      exact ((((hasDerivAt_id r).div_const 0.9).const_sub 1).const_mul z).congr_of_eventuallyEq ((eventually_lt_nhds c).mono fun _ h => if_pos h)
    --> c : 0.9 < r
    · rw [if_neg c.not_gt]
      --> ⊢ HasDerivAt (fun r => if r < 0.9 then z * (1 - r / 0.9) else 0) 0 r
      exact (hasDerivAt_const r (0:ℝ)).congr_of_eventuallyEq ((eventually_gt_nhds c).mono fun _ h => if_neg h.not_gt)
  --> ⊢ Weight fun x => (if ‖x - R‖ < 0.9 then z * (1 - ‖x - R‖ / 0.9) else 0) / ‖x - R‖
  · simp only [ite_div, zero_div]; /-> ⊢ Weight fun x => if ‖x - R‖ < 0.9 then z * (1 - ‖x - R‖ / 0.9) / ‖x - R‖ else 0 -/ exact w_ite (by fun_prop) R
  --> ⊢ Weight fun y => 2 * BB z ‖y - R‖
  · simp only [BB, mul_ite, mul_zero]; /-> ⊢ Weight fun y => if ‖y - R‖ < 0.9 then 2 * (z / ‖y - R‖ - z / 0.6 - z ^ 2 / 2 * (1 - ‖y - R‖ / 0.9) ^ 2) else 0 -/ exact w_ite (by fun_prop) R
  --> ⊢ ∀ (x : Space), ∀ r > 0, ‖x - R‖ = r → (0 ≤ if ‖x - R‖ < 0.9 then 1 else 0) ∧ ((if ‖x - R‖ < 0.9 then 1 else 0) = 0 → (if r < 0.9 then z * (1 - r / 0.9) else 0) = 0) ∧ 2 * BB z ‖x - R‖ ≤ (if r < 0.9 then z * -(1 / 0.9) else 0) + (2 * if r < 0.9 then z * (1 - r / 0.9) else 0) / r - (if r < 0.9 then z * (1 - r / 0.9) else 0) ^ 2 / if ‖x - R‖ < 0.9 then 1 else 0
  · intro x r hr e
    --> x : Space;  r : ℝ;  hr : r > 0;  e : ‖x - R‖ = r
    simp only [e, BB]; split_ifs
    --> h✝ : r < 0.9
    --> ⊢ 0 ≤ 1 ∧ (1 = 0 → z * (1 - r / 0.9) = 0) ∧ 2 * (z / r - z / 0.6 - z ^ 2 / 2 * (1 - r / 0.9) ^ 2) ≤ z * -(1 / 0.9) + 2 * (z * (1 - r / 0.9)) / r - (z * (1 - r / 0.9)) ^ 2 / 1
    · refine ⟨by simp, by simp, le_of_eq ?_⟩; norm_num; field_simp; /-> ⊢ z * (2 * (3 - r * 5) * 9 ^ 2 - z * r * 3 * (9 - r * 10) ^ 2) = z * 3 * (9 * (-(r * 10) + 2 * (9 - r * 10)) - z * r * (9 - r * 10) ^ 2) -/ ring
    --> h✝ : ¬r < 0.9  ⊢ 0 ≤ 0 ∧ (0 = 0 → 0 = 0) ∧ 2 * 0 ≤ 0 + 2 * 0 / r - 0 ^ 2 / 0
    · simp
lemma BB_all (t : Finset ℕ) (z : ℕ → ℝ) (R : ℕ → Space) (d : ∀ a ∈ t, ∀ b ∈ t, a = b ∨ 1.8 < ‖R b - R a‖) {u : Space → ℝ} (h : Test u) :
    0 ≤ form₁ (fun y => -∑ a ∈ t, BB (z a) ‖y - R a‖) u u := by
  have k1 : ∀ V : Space → ℝ, Weight V → Integrable fun x => 2 * V x * u x ^ 2 := by intros; /-> a✝ : Weight V✝  ⊢ Integrable (fun x => 2 * V✝ x * u x ^ 2) volume -/ fun_prop
  have k2 : ∀ V : Space → ℝ, Weight V → Integrable fun x => V x * gradSq u x := by intros; unfold gradSq; /-> a✝ : Weight V✝  ⊢ Integrable (fun x => V✝ x * ∑ k, pd (unit k) u x ^ 2) volume -/ fun_prop
  have k3 := fun a (_ : a ∈ t) => k2 _ (w_ite (a := fun _ => 1) (by fun_prop) (R a))
  --> k3 : ∀ a ∈ t, Integrable (fun x => (if ‖x - R a‖ < 0.9 then 1 else 0) * gradSq u x) volume
  have H := sum_le_sum (s := t) fun a _ => BB_one (z a) (R a) h
  --> H : ∑ i ∈ t, ∫ (y : Space), 2 * BB (z i) ‖y - R i‖ * u y ^ 2 ≤ ∑ i ∈ t, ∫ (y : Space), (if ‖y - R i‖ < 0.9 then 1 else 0) * gradSq u y
  rw [← integral_finsetSum _ fun a _ => k1 _ (BB_w _ _), ← integral_finsetSum _ k3] at H
  --> H : ∫ (a : Space), ∑ i ∈ t, 2 * BB (z i) ‖a - R i‖ * u a ^ 2 ∂volume ≤ ∫ (a : Space), ∑ i ∈ t, (if ‖a - R i‖ < 0.9 then 1 else 0) * gradSq u a ∂volume
  replace H := H.trans (integral_mono (g := gradSq u) (integrable_finsetSum _ k3) (by unfold gradSq; fun_prop) fun y => by
    --> y : Space  ⊢ ∑ i ∈ t, (if ‖y - R i‖ < 0.9 then 1 else 0) * gradSq u y ≤ gradSq u y
    simp only [← sum_mul]
    --> ⊢ (∑ i ∈ t, if ‖y - R i‖ < 0.9 then 1 else 0) * gradSq u y ≤ gradSq u y
    refine mul_le_of_le_one_left (by unfold gradSq; positivity) ?_
    --> ⊢ (∑ i ∈ t, if ‖y - R i‖ < 0.9 then 1 else 0) ≤ 1
    rw [sum_boole, Nat.cast_le_one, card_le_one]
    --> ⊢ ∀ a ∈ {x ∈ t | ‖y - R x‖ < 0.9}, ∀ b ∈ {x ∈ t | ‖y - R x‖ < 0.9}, a = b
    simp only [mem_filter]
    --> ⊢ ∀ (a : ℕ), a ∈ t ∧ ‖y - R a‖ < 0.9 → ∀ (b : ℕ), b ∈ t ∧ ‖y - R b‖ < 0.9 → a = b
    intro a ha b hb
    --> a : ℕ;  ha : a ∈ t ∧ ‖y - R a‖ < 0.9;  b : ℕ;  hb : b ∈ t ∧ ‖y - R b‖ < 0.9
    refine (d a ha.1 b hb.1).resolve_right ?_
    --> ⊢ ¬1.8 < ‖R b - R a‖
    linarith [norm_sub_le_norm_sub_add_norm_sub (R b) y (R a), norm_sub_rev y (R b), ha.2, hb.2])
  --> H : ∫ (a : Space), ∑ i ∈ t, 2 * BB (z i) ‖a - R i‖ * u a ^ 2 ∂volume ≤ ∫ (x : Space), gradSq u x ∂volume
  rw [form₁_self (by apply Weight.neg; apply Weight.sum; intros; apply BB_w) h.trial]
  --> ⊢ 0 ≤ (∫ (x : Space), gradSq u x) / 2 + ∫ (x : Space), (-∑ a ∈ t, BB (z a) ‖x - R a‖) * u x ^ 2
  simp only [← sum_mul, ← mul_sum] at H
  --> H : ∫ (a : Space), (2 * ∑ i ∈ t, BB (z i) ‖a - R i‖) * u a ^ 2 ∂volume ≤ ∫ (x : Space), gradSq u x ∂volume
  simp only [mul_assoc, integral_const_mul] at H
  --> H : 2 * ∫ (a : Space), (∑ i ∈ t, BB (z i) ‖a - R i‖) * u a ^ 2 ∂volume ≤ ∫ (x : Space), gradSq u x ∂volume
  simp only [neg_mul, integral_neg]; /-> ⊢ 0 ≤ (∫ (x : Space), gradSq u x) / 2 + -∫ (a : Space), (∑ a_1 ∈ t, BB (z a_1) ‖a - R a_1‖) * u a ^ 2 -/ linarith
def hw (Z : ℝ) (q : ℕ × ℤ × ℕ) : ℝ := bohrLevel Z 2 - bohrLevel Z (q.2.2 + q.1)
lemma hw0 (Z : ℝ) (q) (h : q ∈ hydrogenShells 2) : 0 ≤ hw Z q := by
  have := (mem_filter.1 h).2.2
  --> this : q.2.2 + q.1 < 2
  unfold hw bohrLevel
  --> ⊢ 0 ≤ -(Z / (↑2 + 1)) ^ 2 / 2 - -(Z / (↑(q.2.2 + q.1) + 1)) ^ 2 / 2
  generalize q.2.2 + q.1 = n at *
  --> n : ℕ;  this : n < 2  ⊢ 0 ≤ -(Z / (↑2 + 1)) ^ 2 / 2 - -(Z / (↑n + 1)) ^ 2 / 2
  interval_cases n <;> push_cast <;> linarith [sq_nonneg Z]
lemma hdens {Z : ℝ} (h : 0 < Z) (x : Space) : ∑ q ∈ hydrogenShells 2, hw Z q * hydrogenState Z q x ^ 2 =
    Z^5 / Real.pi * (4/9 * Real.exp (-(Z*‖x‖)) ^ 2 + 5/2304 * (4 - 4*(Z*‖x‖) + 2*(Z*‖x‖)^2) * Real.exp (-(Z*‖x‖))) := by
  rw [sum_hydrogenShells]
  --> ⊢ ∑ l ∈ range 2, ∑ k ∈ range (2 * l + 1), ∑ j ∈ range (2 - l), hw Z (l, ↑k - ↑l, j) * hydrogenState Z (l, ↑k - ↑l, j) x ^ 2 = …
  simp only [sum_range_succ, sum_range_zero, Nat.reduceSub, Nat.reduceMul, Nat.reduceAdd, hydrogenState]
  repeat rw [sturmian_eq (by decide)]
  simp only [solidHarmonic, mul_pow]
  repeat rw [Real.sq_sqrt (by positivity)]
  have e : Real.exp (-(Z/2*‖x‖)) ^ 2 = Real.exp (-(Z*‖x‖)) := by rw [sq, ← Real.exp_add]; congr 1; /-> ⊢ -(Z / 2 * ‖x‖) + -(Z / 2 * ‖x‖) = -(Z * ‖x‖) -/ ring
  have n : x 2 ^ 2 = ‖x‖^2 - x 0 ^ 2 - x 1 ^ 2 := by simp [EuclideanSpace.norm_sq_eq, Fin.sum_univ_three]; /-> ⊢ x.ofLp 2 ^ 2 = x.ofLp 0 ^ 2 + x.ofLp 1 ^ 2 + x.ofLp 2 ^ 2 - x.ofLp 0 ^ 2 - x.ofLp 1 ^ 2 -/ ring
  norm_num [hw, bohrLevel, laguerre, legendreFactor, sum_range_succ, Nat.factorial, e, n, div_pow (√Z), Real.sq_sqrt h.le]
  ring
lemma occ (h : Test ψ) (p : Pauli up ψ) (o : ∫ x, ψ x ^ 2 = 1) (ha : Rapid a) : ∑ i, rdm₁ ψ i a a ≤ 2 * ∫ y, a y ^ 2 := by
  have := add_le_add (spinRdm₁_le 0 p h.trial.rapid ha) (spinRdm₁_le 1 p h.trial.rapid ha)
  --> this : spinRdm₁ up ψ 0 a a + spinRdm₁ up ψ 1 a a ≤ ((∫ (y : Space), a y ^ 2) * ∫ (x : Config N), ψ x ^ 2) + (∫ (y : Space), a y ^ 2) * ∫ (x : Config N), ψ x ^ 2
  simp only [o, mul_one, spinRdm₁, sum_filter, ← sum_add_distrib, ← two_mul] at this
  --> this : ∑ x, ((if spin up x = 0 then rdm₁ ψ x a a else 0) + if spin up x = 1 then rdm₁ ψ x a a else 0) ≤ 2 * ∫ (y : Space), a y ^ 2
  refine le_trans (sum_le_sum fun i _ => ?_) this
  --> i : Fin N;  x✝ : i ∈ univ
  --> ⊢ rdm₁ ψ i a a ≤ (if spin up i = 0 then rdm₁ ψ i a a else 0) + if spin up i = 1 then rdm₁ ψ i a a else 0
  by_cases c : i.val < up <;> simp [spin, c]
lemma ons {μ : ℝ} (hμ : 0 ≤ μ) (g : Space → ℝ) (g0 : ∀ y, 0 ≤ g y) (t : Finset ℕ) (q : ℕ → ℝ) (p : ℕ → Space) (x : Config N)
    (d : ∀ i j, i ≠ j → x i ≠ x j) :
    ∑ i, (2 * √(g (x i)) * (∑ a ∈ t, q a * softCoulomb μ ‖x i - p a‖) - g (x i) * (2*μ/√Real.pi)) ≤
    (∑ a ∈ t, ∑ b ∈ t, q a * softCoulomb μ ‖p a - p b‖ * q b) + ∑ i, g (x i) * ∑ j, 1 / ‖x i - x j‖ := by
  have K := ((posKernel_rank_one (Prod.fst : ℝ × Space → ℝ)).mul ((posKernel_softCoulomb hμ).comp (Prod.snd : ℝ × Space → Space))).onsager (fun i => (√(g (x i)), x i)) t q (fun a => (1, p a))
  simp only [mul_one, one_mul, sub_self, norm_zero, softCoulomb_zero, Real.mul_self_sqrt (g0 _), mul_left_comm (q _) (√_), ← mul_sum] at K
  --> K : ∑ x_1, (√(g (x x_1)) * ∑ i ∈ t, q i * softCoulomb μ ‖x x_1 - p i‖ - g (x x_1) * (2 * μ / √Real.pi) / 2) - (∑ x ∈ t, ∑ x_1 ∈ t, q x * softCoulomb μ ‖p x - p x_1‖ * q x_1) / 2 ≤ ∑ x_1, ∑ x_2 < x_1, √(g (x x_1)) * √(g (x x_2)) * softCoulomb μ ‖x x_1 - x x_2‖
  replace K := K.trans (sum_le_sum fun i _ => sum_le_sum (g := fun j => (g (x i) * (1 / ‖x i - x j‖) + g (x j) * (1 / ‖x j - x i‖)) / 2) fun j hj => by
    --> i : Fin N;  x✝ : i ∈ univ;  j : Fin N;  hj : j ∈ Iio i
    --> ⊢ √(g (x i)) * √(g (x j)) * softCoulomb μ ‖x i - x j‖ ≤ (g (x i) * (1 / ‖x i - x j‖) + g (x j) * (1 / ‖x j - x i‖)) / 2
    rw [norm_sub_rev (x j), ← add_mul, mul_div_right_comm]
    --> ⊢ √(g (x i)) * √(g (x j)) * softCoulomb μ ‖x i - x j‖ ≤ (g (x i) + g (x j)) / 2 * (1 / ‖x i - x j‖)
    refine mul_le_mul ?_ (softCoulomb_le μ (norm_sub_pos_iff.2 (d i j (mem_Iio.1 hj).ne'))) (softCoulomb_nonneg hμ _) (by linarith [g0 (x i), g0 (x j)])
    --> ⊢ √(g (x i)) * √(g (x j)) ≤ (g (x i) + g (x j)) / 2
    linarith [sq_nonneg (√(g (x i)) - √(g (x j))), Real.sq_sqrt (g0 (x i)), Real.sq_sqrt (g0 (x j))])
  --> K : … ≤ ∑ i, ∑ i_1 < i, (g (x i) * (1 / ‖x i - x i_1‖) + g (x i_1) * (1 / ‖x i_1 - x i‖)) / 2
  rw [pairs _ (fun _ _ => by ring)] at K
  --> K : … ≤ (∑ i, ∑ j, (g (x i) * (1 / ‖x i - x j‖) + g (x j) * (1 / ‖x j - x i‖)) / 2 - ∑ i, (g (x i) * (1 / ‖x i - x i‖) + g (x i) * (1 / ‖x i - x i‖)) / 2) / 2
  simp only [sub_self, norm_zero, div_zero, mul_zero, sum_const_zero, ← sum_div _ _ (2:ℝ), sum_add_distrib, sum_sub_distrib] at K
  --> K : ∑ x_1, … - (∑ i, g (x i) * (2 * μ / √Real.pi)) / 2 - … ≤ ((∑ x_1, ∑ x_2, g (x x_1) * (1 / ‖x x_1 - x x_2‖) + ∑ x_1, ∑ x_2, g (x x_2) * (1 / ‖x x_2 - x x_1‖)) / 2 - (0 + 0) / 2) / 2
  rw [sum_comm (f := fun i j => g (x j) * (1 / ‖x j - x i‖))] at K
  --> K : … ≤ ((… + ∑ y, ∑ x_1, g (x y) * (1 / ‖x y - x x_1‖)) / 2 - (0 + 0) / 2) / 2
  simp only [sum_sub_distrib, mul_assoc (2:ℝ), ← mul_sum] at K ⊢
  --> K : … ≤ ((∑ x_1, g (x x_1) * ∑ i, 1 / ‖x x_1 - x i‖ + ∑ x_1, g (x x_1) * ∑ i, 1 / ‖x x_1 - x i‖) / 2 - (0 + 0) / 2) / 2
  --> ⊢ 2 * ∑ i, √(g (x i)) * … - ∑ x_1, g (x x_1) * (2 * μ / √Real.pi) ≤ …
  linarith
theorem compare (L' : List (ℝ × Space)) (hL : ∀ y, 0 ≤ vn L y) (ha : Trial a) (sa : ContDiff ℝ (⊤ : ℕ∞) a) (hb : Trial b) (sb : ContDiff ℝ (⊤ : ℕ∞) b)
    {Z μ : ℝ} (ε : ℝ) (hZ : 0 < Z) (hμ : 0 ≤ μ) (P : Space) (t : Finset ℕ) (q : ℕ → ℝ) (p : ℕ → Space) {v : Space → ℝ} (hv : Weight v)
    (v0 : ∀ u, Test u → 0 ≤ form₁ v u u)
    (H : ∀ᵐ y, vn L y - vn L' y ≤ ε + 2 * √(a y ^ 2 + b y ^ 2) * (∑ j ∈ t, q j * softCoulomb μ ‖y - p j‖) - (a y ^ 2 + b y ^ 2) * (2*μ/√Real.pi + vn L y)
      + a y ^ 2 * (Z / ‖y - P‖ - Z^2/18) - b y ^ 2 * v y - (gradSq a y + gradSq b y) / 2) :
    (molecule 216 up L').groundEnergy - (molecule 216 up L).groundEnergy ≤ (∑ a ∈ t, ∑ b ∈ t, q a * softCoulomb μ ‖p a - p b‖ * q b)
      + 2 * (∑ q ∈ hydrogenShells 2, hw Z q * ∫ y, (hydrogenState Z q (y - P) * a y) ^ 2) + 216 * ε + nuclearRepulsion L' - nuclearRepulsion L := by
  obtain ⟨n, hn⟩ : ∃ n : ℕ, 216 = n + 1 := ⟨215, rfl⟩
  rw [show (216:ℝ) = ((n+1 : ℕ) : ℝ) by rw [← hn]; rfl, hn]
  --> ⊢ (molecule (n + 1) up L').groundEnergy - (molecule (n + 1) up L).groundEnergy ≤ … + ↑(n + 1) * ε + nuclearRepulsion L' - nuclearRepulsion L
  refine le_of_forall_pos_le_add fun δ hδ => ?_
  --> δ : ℝ;  hδ : 0 < δ
  --> ⊢ (molecule (n + 1) up L').groundEnergy - (molecule (n + 1) up L).groundEnergy ≤ (∑ a ∈ t, ∑ b ∈ t, q a * softCoulomb μ ‖p a - p b‖ * q b + 2 * ∑ q ∈ hydrogenShells 2, hw Z q * ∫ (y : Space), (hydrogenState Z q (y - P) * a y) ^ 2) + ↑(n + 1) * ε + nuclearRepulsion L' - nuclearRepulsion L + δ
  obtain ⟨ψ, h, pa, o, e, l⟩ := removal (n := n) up hL (g := fun y => a y * a y + b y * b y) (by fun_prop) (by fun_prop) (fun y => add_nonneg (mul_self_nonneg _) (mul_self_nonneg _)) (half_pos hδ)
  --> ψ : Config (n + 1) → ℝ;  h : Test ψ;  pa : Pauli up ψ;  o : ∫ (x : Config (n + 1)), ψ x ^ 2 = 1
  --> e : ∫ (x : Config (n + 1)), den (VV (n + 1) up L) ψ ψ x ≤ δ / 2
  --> l : ∑ i, ∫ (x : Config (n + 1)), LL L (fun y => a y * a y + b y * b y) i ψ x ≤ δ / 2
  have tf : ∀ q ∈ hydrogenShells 2, Trial fun y => hydrogenState Z q (y - P) := fun q hq => (trial_hydrogenState hZ hq).comp (by fun_prop)
  have A := sum_le_sum (s := univ) fun i _ => piece (L := L) _ (hw Z) _ tf h ha sa (v := fun y => -Z / ‖y - P‖) (by fun_prop) _ (fun u hu => hydrogen_shells hZ P 2 hu) i
  --> A : ∑ i, ∫ (x : Config (n + 1)), FF L a (fun y => bohrLevel Z 2 - -Z / ‖y - P‖) i ψ x ≤ ∑ i, ((∫ (x : Config (n + 1)), LL L (fun y => a y * a y) i ψ x) + ∑ q ∈ hydrogenShells 2, hw Z q * rdm₁ ψ i (fun y => hydrogenState Z q (y - P) * a y) fun y => hydrogenState Z q (y - P) * a y)
  have B := sum_le_sum (s := univ) fun i _ => piece (L := L) (∅ : Finset ℕ) 0 0 (by simp) h hb sb hv 0 (by simpa using v0) i
  --> B : ∑ i, ∫ (x : Config (n + 1)), FF L b (fun y => 0 - v y) i ψ x ≤ ∑ i, ((∫ (x : Config (n + 1)), LL L (fun y => b y * b y) i ψ x) + ∑ q ∈ ∅, 0 q * rdm₁ ψ i (fun y => 0 q y * b y) fun y => 0 q y * b y)
  simp only [sum_empty, add_zero] at B
  --> B : … ≤ ∑ i, ∫ (x : Config (n + 1)), LL L (fun y => b y * b y) i ψ x
  rw [sum_add_distrib, sum_comm] at A
  --> A : … ≤ (∑ x, ∫ (x_1 : Config (n + 1)), LL L (fun y => a y * a y) x ψ x_1) + ∑ y ∈ hydrogenShells 2, ∑ x, hw Z y * rdm₁ ψ x (fun y_1 => hydrogenState Z y (y_1 - P) * a y_1) fun y_1 => hydrogenState Z y (y_1 - P) * a y_1
  have O := sum_le_sum fun q hq => mul_le_mul_of_nonneg_left (occ (a := fun y => hydrogenState Z q (y - P) * a y) h pa o ((show ∀ f : Space → ℝ, Trial f → Rapid fun y => f y * a y by intros; fun_prop) _ (tf q hq))) (hw0 Z q hq)
  --> O : (∑ i ∈ hydrogenShells 2, hw Z i * ∑ i_1, rdm₁ ψ i_1 (fun y => hydrogenState Z i (y - P) * a y) fun y => hydrogenState Z i (y - P) * a y) ≤ ∑ i ∈ hydrogenShells 2, hw Z i * (2 * ∫ (y : Space), (hydrogenState Z i (y - P) * a y) ^ 2)
  simp only [mul_left_comm _ (2:ℝ), ← mul_sum] at A O
  --> A : … ≤ … + ∑ x ∈ hydrogenShells 2, hw Z x * ∑ i, rdm₁ ψ i (fun y => hydrogenState Z x (y - P) * a y) fun y => hydrogenState Z x (y - P) * a y
  --> O : … ≤ 2 * ∑ i ∈ hydrogenShells 2, hw Z i * …
  have sp : ∀ i, ∫ x, LL L (fun y => a y * a y + b y * b y) i ψ x = (∫ x, LL L (fun y => a y * a y) i ψ x) + ∫ x, LL L (fun y => b y * b y) i ψ x := by
    intro i
    --> i : Fin (n + 1)
    rw [← integral_add (LL_int (by fun_prop) i h) (LL_int (by fun_prop) i h)]
    --> ⊢ … = ∫ (a_1 : Config (n + 1)), LL L (fun y => a y * a y) i ψ a_1 + LL L (fun y => b y * b y) i ψ a_1
    congr 1; ext x
    --> x : Config (n + 1)  ⊢ … = LL L (fun y => a y * a y) i ψ x + LL L (fun y => b y * b y) i ψ x
    simp only [LL, pd_add (dif (sa.mul sa) _) (dif (sb.mul sb) _), Fin.sum_univ_three]; ring
  simp only [sp, sum_add_distrib] at l
  --> l : (∑ x, ∫ (x_1 : Config (n + 1)), LL L (fun y => a y * a y) x ψ x_1) + ∑ x, ∫ (x_1 : Config (n + 1)), LL L (fun y => b y * b y) x ψ x_1 ≤ δ / 2
  have j1 := fun i (_ : i ∈ univ) => FF_int (L := L) (b := fun y => bohrLevel Z 2 - -Z / ‖y - P‖) h ha (by fun_prop) i
  --> j1 : ∀ i ∈ univ, Integrable (FF L a (fun y => bohrLevel Z 2 - -Z / ‖y - P‖) i ψ) volume
  have j2 := fun i (_ : i ∈ univ) => FF_int (L := L) (b := fun y => 0 - v y) h hb (by fun_prop) i
  --> j2 : ∀ i ∈ univ, Integrable (FF L b (fun y => 0 - v y) i ψ) volume
  have i1 := integrable_finsetSum _ j1; have i2 := integrable_finsetSum _ j2
  --> i1 : Integrable (fun a_1 => ∑ i, FF L a (fun y => bohrLevel Z 2 - -Z / ‖y - P‖) i ψ a_1) volume
  --> i2 : Integrable (fun a => ∑ i, FF L b (fun y => 0 - v y) i ψ a) volume
  have i3 := fun L => den_int (@VV_w _ up L) h.trial h.trial
  --> i3 : ∀ (L : List (ℝ × Space)), Integrable (den (VV (n + 1) up L) ψ ψ) volume
  have i4 := (show Integrable fun x => ψ x ^ 2 by fun_prop).const_mul ((∑ a ∈ t, ∑ b ∈ t, q a * softCoulomb μ ‖p a - p b‖ * q b) + (n+1 : ℕ) * ε + nuclearRepulsion L' - nuclearRepulsion L - (molecule (n+1) up L').groundEnergy + (molecule (n+1) up L).groundEnergy)
  --> i4 : Integrable (fun x => (∑ a ∈ t, ∑ b ∈ t, q a * softCoulomb μ ‖p a - p b‖ * q b + ↑(n + 1) * ε + nuclearRepulsion L' - nuclearRepulsion L - (molecule (n + 1) up L').groundEnergy + (molecule (n + 1) up L).groundEnergy) * ψ x ^ 2) volume
  have M := (den_pos h pa).trans (integral_mono_ae (i3 L') ((i1.add i2).add ((i3 L).add i4)) (by
    --> ⊢ den (VV (n + 1) up L') ψ ψ ≤ᵐ[volume] ((fun a_1 => ∑ i, FF L a (fun y => bohrLevel Z 2 - -Z / ‖y - P‖) i ψ a_1) + fun a => ∑ i, FF L b (fun y => 0 - v y) i ψ a) + (den (VV (n + 1) up L) ψ ψ + fun x => (… + ↑(n + 1) * ε + nuclearRepulsion L' - nuclearRepulsion L - (molecule (n + 1) up L').groundEnergy + (molecule (n + 1) up L).groundEnergy) * ψ x ^ 2)
    filter_upwards [ae_distinct, ae_all_iff.2 fun i : Fin (n+1) => ae_particle H i] with x d c
    --> x : Config (n + 1);  d : ∀ (i j : Fin (n + 1)), i ≠ j → x i ≠ x j
    --> c : ∀ (i : Fin (n + 1)), vn L (x i) - vn L' (x i) ≤ ε + 2 * √(a (x i) ^ 2 + b (x i) ^ 2) * ∑ j ∈ t, q j * softCoulomb μ ‖x i - p j‖ - (a (x i) ^ 2 + b (x i) ^ 2) * (2 * μ / √Real.pi + vn L (x i)) + a (x i) ^ 2 * (Z / ‖x i - P‖ - Z ^ 2 / 18) - b (x i) ^ 2 * v (x i) - (gradSq a (x i) + gradSq b (x i)) / 2
    --> ⊢ den (VV (n + 1) up L') ψ ψ x ≤ (… + …) x
    have k := ons hμ (fun y => a y ^ 2 + b y ^ 2) (fun _ => by positivity) t q p x d
    --> k : ∑ i, (2 * √(a (x i) ^ 2 + b (x i) ^ 2) * ∑ a ∈ t, q a * softCoulomb μ ‖x i - p a‖ - (a (x i) ^ 2 + b (x i) ^ 2) * (2 * μ / √Real.pi)) ≤ ∑ a ∈ t, ∑ b ∈ t, q a * softCoulomb μ ‖p a - p b‖ * q b + ∑ i, (a (x i) ^ 2 + b (x i) ^ 2) * ∑ j, 1 / ‖x i - x j‖
    replace k := le_trans (sum_le_sum (f := fun i => vn L (x i) - vn L' (x i) - ε + (a (x i) ^ 2 + b (x i) ^ 2) * (∑ j, 1 / ‖x i - x j‖) - a (x i) ^ 2 * PP L i x - b (x i) ^ 2 * PP L i x - eff a (fun y => bohrLevel Z 2 - -Z / ‖y - P‖) (x i) - eff b (fun y => 0 - v y) (x i)) fun i _ => by
      --> i : Fin (n + 1);  x✝ : i ∈ univ
      --> ⊢ vn L (x i) - vn L' (x i) - ε + (a (x i) ^ 2 + b (x i) ^ 2) * ∑ j, 1 / ‖x i - x j‖ - a (x i) ^ 2 * PP L i x - b (x i) ^ 2 * PP L i x - eff a … (x i) - eff b (fun y => 0 - v y) (x i) ≤ 2 * √(a (x i) ^ 2 + b (x i) ^ 2) * ∑ a ∈ t, q a * softCoulomb μ ‖x i - p a‖ - (a (x i) ^ 2 + b (x i) ^ 2) * (2 * μ / √Real.pi)
      simp only [PP, eff, bohrLevel, neg_div]; push_cast; linarith only [c i]) k
    --> k : ∑ i, (vn L (x i) - vn L' (x i) - ε + … - a (x i) ^ 2 * PP L i x - b (x i) ^ 2 * PP L i x - eff a (fun y => bohrLevel Z 2 - -Z / ‖y - P‖) (x i) - eff b (fun y => 0 - v y) (x i)) ≤ ∑ a ∈ t, ∑ b ∈ t, q a * softCoulomb μ ‖p a - p b‖ * q b + ∑ i, (a (x i) ^ 2 + b (x i) ^ 2) * ∑ j, 1 / ‖x i - x j‖
    simp only [Pi.add_apply, FF, den_self, VV, coulomb, ← mul_assoc, sum_add_distrib, sum_sub_distrib, ← sum_mul, sum_const, card_fin, nsmul_eq_mul, vn] at k ⊢
    --> k : ∑ x_1, (List.map (fun n => n.1 / ‖x x_1 - n.2‖) L).sum - ∑ x_1, (List.map (fun n => n.1 / ‖x x_1 - n.2‖) L').sum - ↑(n + 1) * ε + ∑ x_1, (a (x x_1) ^ 2 + b (x x_1) ^ 2) * ∑ j, 1 / ‖x x_1 - x j‖ - ∑ x_1, a (x x_1) ^ 2 * PP L x_1 x - ∑ x_1, b (x x_1) ^ 2 * PP L x_1 x - ∑ x_1, eff a … (x x_1) - ∑ x_1, eff b (fun y => 0 - v y) (x x_1) ≤ … + ∑ x_1, (a (x x_1) ^ 2 + b (x x_1) ^ 2) * ∑ j, 1 / ‖x x_1 - x j‖
    --> ⊢ (long)
    linarith only [mul_le_mul_of_nonneg_right k (sq_nonneg (ψ x))]))
  --> M : 0 ≤ ∫ (x : Config (n + 1)), (((fun a_1 => ∑ i, FF L a (fun y => bohrLevel Z 2 - -Z / ‖y - P‖) i ψ a_1) + fun a => ∑ i, FF L b (fun y => 0 - v y) i ψ a) + (den (VV (n + 1) up L) ψ ψ + fun x => (∑ a ∈ t, ∑ b ∈ t, q a * softCoulomb μ ‖p a - p b‖ * q b + ↑(n + 1) * ε + nuclearRepulsion L' - nuclearRepulsion L - (molecule (n + 1) up L').groundEnergy + (molecule (n + 1) up L).groundEnergy) * ψ x ^ 2)) x
  rw [integral_add' (i1.add i2) ((i3 L).add i4), integral_add' i1 i2, integral_add' (i3 L) i4, integral_finsetSum _ j1, integral_finsetSum _ j2, integral_const_mul, o] at M
  --> M : 0 ≤ ((∑ i, ∫ (a_1 : Config (n + 1)), …) + ∑ i, ∫ (a : Config (n + 1)), FF L b (fun y => 0 - v y) i ψ a) + ((∫ (a : Config (n + 1)), den (VV (n + 1) up L) ψ ψ a) + … * 1)
  linarith
end My
end
end

-- Module Num
def Num.Facts : Prop :=
  (∀ «a» : ℕ, «a» < (57 : ℕ) → ((0 : ℝ) ≤ (Numerics.«ZZ» «a»))) ∧
  (∀ «j» : ℕ, «j» < (Numerics.«cnt» (3 : ℕ)) → (((0 : ℝ) ≤ (Numerics.«mb» «j»)) ∧ ((0 : ℝ) ≤ (Numerics.«me» «j»)))) ∧
  (∀ «i» : ℕ, «i» < (30000 : ℕ) → ((Numerics.«dup» (((Nat.cast «i» : ℝ)) / (1000 : ℝ)) … (the rest restates the numerics in Lean)
section

end

-- Module Cell
section
open QM Finset Numerics
noncomputable section
namespace My
def pT (s m j : ℕ) : Space := !₂[TT s m j 0, TT s m j 1, TT s m j 2]
def pN (s a : ℕ) : Space := !₂[XX s a 0, XX s a 1, XX s a 2]
lemma nr_eq (x : Space) : nr (x 0) (x 1) (x 2) = ‖x‖ := by simp [nr, EuclideanSpace.norm_eq, Fin.sum_univ_three, sq]
lemma dT_eq (s m j) (x : Space) : dT s m j (x 0) (x 1) (x 2) = ‖x - pT s m j‖ := nr_eq (x - pT s m j)
lemma dN_eq (s a) (x : Space) : dN s a (x 0) (x 1) (x 2) = ‖x - pN s a‖ := nr_eq (x - pN s a)
def chi (s m : ℕ) (x : Space) : ℝ := ∑ j ∈ range (cnt m), TT s m j 3 * Real.exp (-TT s m j 4 * ‖x - pT s m j‖ ^ 2)
def grd (s m : ℕ) (x : Space) : Space := ∑ j ∈ range (cnt m), (-2 * TT s m j 4 * (TT s m j 3 * Real.exp (-TT s m j 4 * ‖x - pT s m j‖ ^ 2))) • (x - pT s m j)
lemma chi_d (s m x) : HasFDerivAt (chi s m) (innerSL ℝ (grd s m x)) x := by
  unfold chi grd; rw [map_sum]
  --> ⊢ HasFDerivAt (fun x => ∑ j ∈ range (cnt m), TT s m j 3 * Real.exp (-TT s m j 4 * ‖x - pT s m j‖ ^ 2)) (∑ x_1 ∈ range (cnt m), (innerSL ℝ) ((-2 * TT s m x_1 4 * (TT s m x_1 3 * Real.exp (-TT s m x_1 4 * ‖x - pT s m x_1‖ ^ 2))) • (x - pT s m x_1))) x
  refine HasFDerivAt.fun_sum fun j _ => (((((hasFDerivAt_id x).sub_const (pT s m j)).norm_sq.const_mul (-TT s m j 4)).exp).const_mul (TT s m j 3)).congr_fderiv ?_
  --> j : ℕ;  x✝ : j ∈ range (cnt m)
  --> ⊢ TT s m j 3 • Real.exp (-TT s m j 4 * ‖id x - pT s m j‖ ^ 2) • -TT s m j 4 • 2 • (innerSL ℝ) (id x - pT s m j) ∘SL ContinuousLinearMap.id ℝ Space = (innerSL ℝ) ((-2 * TT s m j 4 * (TT s m j 3 * …)) • (x - pT s m j))
  ext v; simp; /-> v : Space  ⊢ TT s m j 3 * (Real.exp (-(TT s m j 4 * ‖x - pT s m j‖ ^ 2)) * (TT s m j 4 * (2 * (inner ℝ x v - inner ℝ (pT s m j) v)))) = 2 * TT s m j 4 * (TT s m j 3 * Real.exp (-(TT s m j 4 * ‖x - pT s m j‖ ^ 2))) * (inner ℝ x v - inner ℝ (pT s m j) v) -/ ring
lemma chi_g (s m x) : gradSq (chi s m) x = ‖grd s m x‖ ^ 2 := by
  simp [gradSq, pd, (chi_d s m x).fderiv, unit, EuclideanSpace.norm_sq_eq, EuclideanSpace.inner_single_right]
variable {x c : Space} {r : ℝ} {s m : ℕ}
lemma near (h : ‖x - c‖ ≤ r) (p : Space) : ‖c - p‖ - r ≤ ‖x - p‖ ∧ ‖x - p‖ ≤ ‖c - p‖ + r := by
  constructor <;> linarith [norm_sub_le_norm_sub_add_norm_sub x c p, norm_sub_le_norm_sub_add_norm_sub c x p, norm_sub_rev x c]
lemma explip {a b M : ℝ} (h : a ≤ M) (k : b ≤ M) : |Real.exp a - Real.exp b| ≤ Real.exp M * |a - b| :=
  (convex_Iic M).norm_image_sub_le_of_norm_deriv_le (f := Real.exp) (fun _ _ => by fun_prop) (fun x hx => by simpa using hx) k h
lemma ger_ok (h : ‖x - c‖ ≤ r) (p : Space) (k : ℝ) {e : ℝ} (he : 0 < e) :
    ‖(-2*e*(k*Real.exp (-e*‖x-p‖^2))) • (x-p) - (-2*e*(k*Real.exp (-e*‖c-p‖^2))) • (c-p)‖ ≤ ger k e ‖c-p‖ r := by
  have r0 := (norm_nonneg _).trans h
  --> r0 : 0 ≤ r
  obtain ⟨n1, n2⟩ := near h p
  --> n1 : ‖c - p‖ - r ≤ ‖x - p‖;  n2 : ‖x - p‖ ≤ ‖c - p‖ + r
  have a : -e*‖x-p‖^2 ≤ -e*max (‖c-p‖-r) 0 ^ 2 := by simp only [neg_mul]; gcongr; /-> ⊢ max (‖c - p‖ - r) 0 ≤ ‖x - p‖ -/ exact max_le n1 (norm_nonneg _)
  have b : -e*‖c-p‖^2 ≤ -e*max (‖c-p‖-r) 0 ^ 2 := by simp only [neg_mul]; gcongr; /-> ⊢ max (‖c - p‖ - r) 0 ≤ ‖c - p‖ -/ exact max_le (by linarith) (norm_nonneg _)
  have d : |-e*‖x-p‖^2 - -e*‖c-p‖^2| ≤ e * (2*‖c-p‖+r) * r := by
    rw [show -e*‖x-p‖^2 - -e*‖c-p‖^2 = e*(‖c-p‖+‖x-p‖)*(‖c-p‖-‖x-p‖) by ring, abs_mul, abs_of_nonneg (by positivity)]
    --> ⊢ e * (‖c - p‖ + ‖x - p‖) * |‖c - p‖ - ‖x - p‖| ≤ e * (2 * ‖c - p‖ + r) * r
    gcongr e * ?_ * ?_
    --> ⊢ ‖c - p‖ + ‖x - p‖ ≤ 2 * ‖c - p‖ + r
    · linarith
    --> ⊢ |‖c - p‖ - ‖x - p‖| ≤ r
    · rw [abs_le]; /-> ⊢ -r ≤ ‖c - p‖ - ‖x - p‖ ∧ ‖c - p‖ - ‖x - p‖ ≤ r -/ constructor <;> linarith
  have l := (explip a b).trans (mul_le_mul_of_nonneg_left d (Real.exp_nonneg _))
  --> l : |Real.exp (-e * ‖x - p‖ ^ 2) - Real.exp (-e * ‖c - p‖ ^ 2)| ≤ Real.exp (-e * max (‖c - p‖ - r) 0 ^ 2) * (e * (2 * ‖c - p‖ + r) * r)
  have v : ∀ A B : ℝ, (-2*e*(k*A)) • (x-p) - (-2*e*(k*B)) • (c-p) = (-2*e*k) • (A • (x-c) + (A-B) • (c-p)) := by intros; /-> ⊢ (-2 * e * (k * A✝)) • (x - p) - (-2 * e * (k * B✝)) • (c - p) = (-2 * e * k) • (A✝ • (x - c) + (A✝ - B✝) • (c - p)) -/ module
  rw [v, norm_smul, show ‖-2*e*k‖ = 2*e*|k| by simp [abs_of_pos he]]
  --> ⊢ 2 * e * |k| * ‖Real.exp (-e * ‖x - p‖ ^ 2) • (x - c) + (Real.exp (-e * ‖x - p‖ ^ 2) - Real.exp (-e * ‖c - p‖ ^ 2)) • (c - p)‖ ≤ ger k e ‖c - p‖ r
  refine mul_le_mul_of_nonneg_left ((norm_add_le _ _).trans ?_) (by positivity)
  --> ⊢ ‖…‖ + ‖…‖ ≤ Real.exp (-e * max (‖c - p‖ - r) 0 ^ 2) * r * (1 + e * ‖c - p‖ * (2 * ‖c - p‖ + r))
  simp only [norm_smul, Real.norm_eq_abs, Real.abs_exp]; push_cast
  --> ⊢ Real.exp (-e * ‖x - p‖ ^ 2) * ‖x - c‖ + |Real.exp (-e * ‖x - p‖ ^ 2) - Real.exp (-e * ‖c - p‖ ^ 2)| * ‖c - p‖ ≤ …
  linarith [mul_le_mul_of_nonneg_right l (norm_nonneg (c-p)), mul_le_mul (Real.exp_le_exp.2 a) h (norm_nonneg _) (Real.exp_nonneg _)]
lemma glip_ok (he : ∀ j ∈ range (cnt m), 0 < TT s m j 4) (h : ‖x - c‖ ≤ r) : ‖grd s m x‖ ≤ glip s m (c 0) (c 1) (c 2) r := by
  refine (norm_le_norm_add_norm_sub' _ (grd s m c)).trans (add_le_add (le_of_eq ?_) ?_)
  · rw [← nr_eq]; simp [grd, Numerics.gt, dT_eq, pT]; rfl
  --> ⊢ ‖grd s m x - grd s m c‖ ≤ ∑ j ∈ range (cnt m), ger (TT s m j 3) (TT s m j 4) (dT s m j (c.ofLp 0) (c.ofLp 1) (c.ofLp 2)) r
  · simp only [dT_eq, grd, ← sum_sub_distrib]
    --> ⊢ ‖∑ x_1 ∈ range (cnt m), ((-2 * TT s m x_1 4 * (TT s m x_1 3 * Real.exp (-TT s m x_1 4 * ‖x - pT s m x_1‖ ^ 2))) • (x - pT s m x_1) - (-2 * TT s m x_1 4 * (TT s m x_1 3 * Real.exp (-TT s m x_1 4 * ‖c - pT s m x_1‖ ^ 2))) • (c - pT s m x_1))‖ ≤ ∑ x ∈ range (cnt m), ger (TT s m x 3) (TT s m x 4) ‖c - pT s m x‖ r
    exact norm_sum_le_of_le _ fun j hj => ger_ok h _ _ (he j hj)
lemma chi_ok (he : ∀ j ∈ range (cnt m), 0 < TT s m j 4) (h : ‖x - c‖ ≤ r) :
    max (|gval s m (c 0) (c 1) (c 2)| - glip s m (c 0) (c 1) (c 2) r * r) 0 ^ 2 ≤ chi s m x ^ 2 ∧
    chi s m x ^ 2 ≤ (|gval s m (c 0) (c 1) (c 2)| + glip s m (c 0) (c 1) (c 2) r * r) ^ 2 := by
  have l := (convex_closedBall c r).norm_image_sub_le_of_norm_hasFDerivWithin_le (C := glip s m (c 0) (c 1) (c 2) r) (fun y _ => (chi_d s m y).hasFDerivWithinAt)
    (fun y hy => by rw [innerSL_apply_norm]; exact glip_ok he (mem_closedBall_iff_norm.1 hy)) (Metric.mem_closedBall_self ((norm_nonneg _).trans h)) (mem_closedBall_iff_norm.2 h)
  --> l : ‖chi s m x - chi s m c‖ ≤ glip s m (c.ofLp 0) (c.ofLp 1) (c.ofLp 2) r * ‖x - c‖
  have k := abs_le.1 ((abs_abs_sub_abs_le _ _).trans (l.trans (mul_le_mul_of_nonneg_left h ((norm_nonneg _).trans (glip_ok he h)))))
  --> k : -(glip s m (c.ofLp 0) (c.ofLp 1) (c.ofLp 2) r * r) ≤ |chi s m x| - |chi s m c| ∧ |chi s m x| - |chi s m c| ≤ glip s m (c.ofLp 0) (c.ofLp 1) (c.ofLp 2) r * r
  rw [show gval s m (c 0) (c 1) (c 2) = chi s m c by simp [gval, Numerics.gt, dT_eq, chi], ← sq_abs (chi s m x)]
  --> ⊢ max (|chi s m c| - …) 0 ^ 2 ≤ |chi s m x| ^ 2 ∧ |chi s m x| ^ 2 ≤ (|chi s m c| + …) ^ 2
  exact ⟨pow_le_pow_left₀ (le_max_right _ _) (max_le (by linarith [k.1]) (abs_nonneg _)) 2, pow_le_pow_left₀ (abs_nonneg _) (by linarith [k.2]) 2⟩
lemma qlo_ok {k k' l h d : ℝ} (a : k ≤ k') (d0 : 0 < d) (b : l ≤ d ∧ d ≤ h) (o : 0 ≤ k ∨ 0 < l) : qlo k l h ≤ k' / d := by
  refine le_trans ?_ (div_le_div_of_nonneg_right a d0.le)
  --> ⊢ qlo k l h ≤ k / d
  unfold qlo; push_cast; split_ifs with c
  --> c : 0 ≤ k  ⊢ k / h ≤ k / d
  · exact div_le_div_of_nonneg_left c d0 b.2
  --> c : ¬0 ≤ k  ⊢ k / l ≤ k / d
  · rw [div_le_div_iff₀ (o.resolve_left c) d0]; /-> ⊢ k * d ≤ k * l -/ nlinarith [b.1]
lemma lk_ok (n : ℕ) : ∀ j k, gd j ≤ r → gd (lk n j k r) ≤ r := by
  induction n with
  --> ⊢ ∀ (j k : ℕ), gd j ≤ r → gd (lk 0 j k r) ≤ r
  | zero => intro j k h; rw [lk]; /-> j k : ℕ;  h : gd j ≤ r  ⊢ gd (if 0 = 0 then j else lk (0 - 1) (if gd (j + k) < r then j + k else j) (k / 2) r) ≤ r -/ simpa
  | succ n ih =>
    --> ih : ∀ (j k : ℕ), gd j ≤ r → gd (lk n j k r) ≤ r  ⊢ ∀ (j k : ℕ), gd j ≤ r → gd (lk (n + 1) j k r) ≤ r
    intro j k h; rw [lk, if_neg (by omega)]; apply ih
    --> j k : ℕ;  h : gd j ≤ r  ⊢ gd (if gd (j + k) < r then j + k else j) ≤ r
    split_ifs <;> linarith
lemma klo_ok (hm : 0 < mu s) {d : ℝ} (d0 : 0 ≤ d) (h : d ≤ r) : klo s r ≤ softCoulomb (mu s) d := by
  rcases (d0.trans h).eq_or_lt with rfl | r0
  --> h : d ≤ 0  ⊢ klo s 0 ≤ softCoulomb (mu s) d
  · simpa [klo] using softCoulomb_nonneg hm.le d
  --> r0 : 0 < r
  trans softCoulomb (mu s) r
  --> ⊢ klo s r ≤ softCoulomb (mu s) r
  · rw [softCoulomb_eq_erf _ r0.ne']
    --> ⊢ klo s r ≤ erf (mu s * r) / r
    refine div_le_div_of_nonneg_right ?_ r0.le
    --> ⊢ (if cs 1 < r then ec s else et s (lk 13 0 4096 r)) ≤ erf (mu s * r)
    split_ifs with c
    --> c : cs 1 < r  ⊢ ec s ≤ erf (mu s * r)
    · simpa [softCoulomb_eq_erf, ec] using softCoulomb_mono 1 (mul_le_mul_of_nonneg_left c.le hm.le)
    --> c : ¬cs 1 < r  ⊢ et s (lk 13 0 4096 r) ≤ erf (mu s * r)
    · simpa [softCoulomb_eq_erf, et] using softCoulomb_mono 1 (mul_le_mul_of_nonneg_left (lk_ok (r := r) 13 0 4096 (by simpa [gd] using r0.le)) hm.le)
  --> ⊢ softCoulomb (mu s) r ≤ softCoulomb (mu s) d
  · refine mul_le_mul_of_nonneg_left (intervalIntegral.integral_mono hm.le (Continuous.intervalIntegrable (by fun_prop) _ _) (Continuous.intervalIntegrable (by fun_prop) _ _) fun t => ?_) (by positivity)
    --> t : ℝ  ⊢ Real.exp (-t ^ 2 * r ^ 2) ≤ Real.exp (-t ^ 2 * d ^ 2)
    simp only [neg_mul]; /-> ⊢ Real.exp (-(t ^ 2 * r ^ 2)) ≤ Real.exp (-(t ^ 2 * d ^ 2)) -/ gcongr
lemma prot_ok (h : ‖x - c‖ ≤ r) {p q : Space} (hp : 0 < ‖x-p‖) (hq : 0 < ‖x-q‖) {k k' : ℝ} (a : k ≤ k') (o : 0 ≤ k - 1 ∨ 0 < ‖c-p‖ - r) :
    prot k ‖c-p‖ ‖c-q‖ r ‖q-p‖ ≤ (k'-1) / ‖x-p‖ + 1 / ‖x-q‖ := by
  obtain ⟨p1, p2⟩ := near h p; obtain ⟨q1, q2⟩ := near h q
  --> p1 : ‖c - p‖ - r ≤ ‖x - p‖;  p2 : ‖x - p‖ ≤ ‖c - p‖ + r;  q1 : ‖c - q‖ - r ≤ ‖x - q‖
  --> q2 : ‖x - q‖ ≤ ‖c - q‖ + r
  unfold prot; push_cast; split_ifs with d
  --> d : 0.35 < ‖c - p‖ - r ∧ 0.1 < ‖c - q‖ - r
  --> ⊢ qlo k (‖c - p‖ - r) (‖c - p‖ + r) + qlo (‖c - p‖ ^ 2 - ‖c - q‖ ^ 2 - 2 * ‖q - p‖ * r) ((‖c - p‖ - r) * (‖c - q‖ - r) * (‖c - p‖ - r + (‖c - q‖ - r))) ((‖c - p‖ + r) * (‖c - q‖ + r) * (‖c - p‖ + r + (‖c - q‖ + r))) ≤ (k' - 1) / ‖x - p‖ + 1 / ‖x - q‖
  · have d1 : 0 < ‖c-p‖ - r := by linarith [d.1]
    have d2 : 0 < ‖c-q‖ - r := by linarith [d.2]
    rw [show (k'-1) / ‖x-p‖ + 1 / ‖x-q‖ = k' / ‖x-p‖ + (‖x-p‖^2 - ‖x-q‖^2) / (‖x-p‖*‖x-q‖*(‖x-p‖+‖x-q‖)) by field_simp; /-> ⊢ ((k' - 1) * ‖x - q‖ + ‖x - p‖) * (‖x - p‖ + ‖x - q‖) = k' * ‖x - q‖ * (‖x - p‖ + ‖x - q‖) + (‖x - p‖ ^ 2 - ‖x - q‖ ^ 2) -/ ring]
    --> ⊢ … ≤ k' / ‖x - p‖ + (‖x - p‖ ^ 2 - ‖x - q‖ ^ 2) / (‖x - p‖ * ‖x - q‖ * (‖x - p‖ + ‖x - q‖))
    refine add_le_add (qlo_ok a hp ⟨p1, p2⟩ (.inr d1)) (qlo_ok ?_ (by positivity) ⟨by gcongr, by have := hp.trans_le p2; have := hq.trans_le q2; gcongr⟩ (.inr (by positivity)))
    --> ⊢ ‖c - p‖ ^ 2 - ‖c - q‖ ^ 2 - 2 * ‖q - p‖ * r ≤ ‖x - p‖ ^ 2 - ‖x - q‖ ^ 2
    have := (abs_le.1 ((abs_real_inner_le_norm (x-c) (q-p)).trans (mul_le_mul_of_nonneg_right h (norm_nonneg _)))).1
    --> this : -(r * ‖q - p‖) ≤ inner ℝ (x - c) (q - p)
    simp only [norm_sub_sq_real, inner_sub_left, inner_sub_right] at this ⊢; /-> this : -(r * ‖q - p‖) ≤ inner ℝ x q - inner ℝ c q - (inner ℝ x p - inner ℝ c p)  ⊢ ‖c‖ ^ 2 - 2 * inner ℝ c p + ‖p‖ ^ 2 - (‖c‖ ^ 2 - 2 * inner ℝ c q + ‖q‖ ^ 2) - 2 * ‖q - p‖ * r ≤ ‖x‖ ^ 2 - 2 * inner ℝ x p + ‖p‖ ^ 2 - (‖x‖ ^ 2 - 2 * inner ℝ x q + ‖q‖ ^ 2) -/ linarith
  --> d : ¬(0.35 < ‖c - p‖ - r ∧ 0.1 < ‖c - q‖ - r)
  --> ⊢ qlo (k - 1) (‖c - p‖ - r) (‖c - p‖ + r) + 1 / (‖c - q‖ + r) ≤ (k' - 1) / ‖x - p‖ + 1 / ‖x - q‖
  · exact add_le_add (qlo_ok (by linarith) hp ⟨p1, p2⟩ o) (by gcongr)
def vv (z d : ℝ) : ℝ := if d < 0.9 then pen z d else z / d
lemma vreg_ok {z l d : ℝ} (hz : 0 ≤ z) (h : l ≤ d) : vv z d ≤ vreg z l := by
  unfold vv vreg; rw [show cs 0 = 0.9 by simp [cs]]; split_ifs with a b b
  --> a : d < 0.9;  b : 0.9 < l  ⊢ pen z d ≤ z / l
  · linarith
  --> a : d < 0.9;  b : ¬0.9 < l  ⊢ pen z d ≤ max (z / 0.9) (pen z l)
  · refine le_max_of_le_right ?_
    --> ⊢ pen z d ≤ pen z l
    unfold pen; push_cast; gcongr; norm_num at a ⊢; /-> a : d < 9 / 10  ⊢ d / (9 / 10) ≤ 1 -/ linarith
  --> a : ¬d < 0.9;  b : 0.9 < l  ⊢ z / d ≤ z / l
  · exact div_le_div_of_nonneg_left hz (by linarith) h
  --> a : ¬d < 0.9;  b : ¬0.9 < l  ⊢ z / d ≤ max (z / 0.9) (pen z l)
  · exact le_max_of_le_left (div_le_div_of_nonneg_left hz (by norm_num) (not_lt.1 a))
lemma nuc_ok {z l h d e a b : ℝ} (hz : 0 ≤ z) (a0 : 0 ≤ a) (d0 : 0 < d) (n : l ≤ d ∧ d ≤ h) (he : e ≤ 0.02*b-a) (o : 0 < l ∨ 0 ≤ z*e) :
    (if cs 0 < l then 0 else min 0 (qlo (z*e) l h)) ≤ b * BB (1.02*z) d - (a+b) * (z/d) + (a+b) * vv z d := by
  rw [show cs 0 = 0.9 by simp [cs]]; unfold vv BB
  --> ⊢ (if 0.9 < l then 0 else min 0 (qlo (z * e) l h)) ≤ (b * if d < 0.9 then 1.02 * z / d - 1.02 * z / 0.6 - (1.02 * z) ^ 2 / 2 * (1 - d / 0.9) ^ 2 else 0) - (a + b) * (z / d) + (a + b) * if d < 0.9 then pen z d else z / d
  split_ifs
  --> h✝¹ : 0.9 < l;  h✝ : d < 0.9
  --> ⊢ 0 ≤ b * (1.02 * z / d - 1.02 * z / 0.6 - …) - (a + b) * (z / d) + (a + b) * pen z d
  · linarith [n.1]
  --> h✝¹ : 0.9 < l;  h✝ : ¬d < 0.9  ⊢ 0 ≤ b * 0 - (a + b) * (z / d) + (a + b) * (z / d)
  · linarith
  --> h✝¹ : ¬0.9 < l;  h✝ : d < 0.9
  --> ⊢ min 0 (qlo (z * e) l h) ≤ b * (1.02 * z / d - 1.02 * z / 0.6 - …) - (a + b) * (z / d) + (a + b) * pen z d
  · refine min_le_of_right_le ((qlo_ok (mul_le_mul_of_nonneg_left he hz) d0 n o.symm).trans ?_)
    --> ⊢ z * (2e-2 * b - a) / d ≤ …
    have : 0 ≤ a * pen z d := by unfold pen; /-> ⊢ 0 ≤ a * (1.7 * z + (1.02 * z) ^ 2 / 2 * (1 - d / 0.9) ^ 2) -/ positivity
    unfold pen at *; push_cast at *
    --> this : 0 ≤ a * (1.7 * z + (1.02 * z) ^ 2 / 2 * (1 - d / 0.9) ^ 2)
    --> ⊢ z * (2e-2 * b - a) / d ≤ … + (a + b) * (1.7 * z + (1.02 * z) ^ 2 / 2 * (1 - d / 0.9) ^ 2)
    simp only [div_eq_mul_inv _ d]; norm_num at this ⊢; /-> this : 0 ≤ a * (17 / 10 * z + (51 / 50 * z) ^ 2 / 2 * (1 - d / (9 / 10)) ^ 2)  ⊢ z * (1 / 50 * b - a) * d⁻¹ ≤ b * (51 / 50 * z * d⁻¹ - 51 / 50 * z / (3 / 5) - (51 / 50 * z) ^ 2 / 2 * (1 - d / (9 / 10)) ^ 2) - (a + b) * (z * d⁻¹) + (a + b) * (17 / 10 * z + (51 / 50 * z) ^ 2 / 2 * (1 - d / (9 / 10)) ^ 2) -/ linarith
  --> h✝¹ : ¬0.9 < l;  h✝ : ¬d < 0.9
  --> ⊢ min 0 (qlo (z * e) l h) ≤ b * 0 - (a + b) * (z / d) + (a + b) * (z / d)
  · exact min_le_of_left_le (by linarith)
def Phi (s : ℕ) (x : Space) : ℝ := ∑ j ∈ range (cnt 2), TT s 2 j 3 * softCoulomb (mu s) ‖x - pT s 2 j‖
def Ineq (s : ℕ) (x : Space) (a b g : ℝ) : Prop :=
  0 ≤ ep s + 2 * √(a+b) * Phi s x - (a+b) * (k0 s + ∑ j ∈ range 57, Zo j / ‖x - pN s j‖) + (zh s * a - (a+b) - 1) / ‖x - pN s 51‖ + 1 / ‖x - pN (1-s) 51‖
    + b * (∑ j ∈ range 57, BB (1.02 * Zo j) ‖x - pN s j‖) - a * zh s ^ 2 / 18 - g / 2
def Good (s : ℕ) (x : Space) : Prop := Ineq s x (chi s 0 x ^ 2) (chi s 1 x ^ 2) (‖grd s 0 x‖ ^ 2 + ‖grd s 1 x‖ ^ 2)
structure Pos (s : ℕ) : Prop where
  m : 0 < mu s
  zz : 0 ≤ zh s
  z : ∀ j ∈ range 57, 0 ≤ Zo j
  q : ∀ j ∈ range (cnt 2), 0 ≤ TT s 2 j 3
  a : ∀ j ∈ range (cnt 0), 0 < TT s 0 j 4
  b : ∀ j ∈ range (cnt 1), 0 < TT s 1 j 4
lemma conc {l g h p P v V : ℝ} (l0 : 0 ≤ l) (a : l ≤ g) (b : g ≤ h) (hp : p ≤ P) (hv : V ≤ v) (v0 : 0 ≤ V) :
    min (2*√l*p - l*v) (2*√h*p - h*v) ≤ 2*√g*P - g*V := by
  have g0 := l0.trans a
  --> g0 : 0 ≤ g
  have v1 := v0.trans hv
  --> v1 : 0 ≤ v
  trans 2*√g*p - g*v
  swap; /-> ⊢ 2 * √g * p - g * v ≤ 2 * √g * P - g * V -/ gcongr
  --> ⊢ min (2 * √l * p - l * v) (2 * √h * p - h * v) ≤ 2 * √g * p - g * v
  have : ∀ l g h : ℝ, l ≤ g → g ≤ h → min (2*l*p - l^2*v) (2*h*p - h^2*v) ≤ 2*g*p - g^2*v := by
    intro l g h a b
    --> l0 : 0 ≤ l✝;  a✝ : l✝ ≤ g✝;  b✝ : g✝ ≤ h✝;  g0 : 0 ≤ g✝
    rcases le_total p (g*v) with c | c
    --> c : p ≤ g * v
    · apply min_le_of_right_le; /-> ⊢ 2 * h * p - h ^ 2 * v ≤ 2 * g * p - g ^ 2 * v -/ nlinarith only [b, c, mul_nonneg v1 (sq_nonneg (h-g))]
    --> c : g * v ≤ p
    · apply min_le_of_left_le; /-> ⊢ 2 * l * p - l ^ 2 * v ≤ 2 * g * p - g ^ 2 * v -/ nlinarith only [a, c, mul_nonneg v1 (sq_nonneg (l-g))]
  simpa only [Real.sq_sqrt l0, Real.sq_sqrt g0, Real.sq_sqrt (g0.trans b)] using this _ _ _ (Real.sqrt_le_sqrt a) (Real.sqrt_le_sqrt b)
lemma it1 {p : Prop} {_ : Decidable p} (h : (if p then 1 else 0 : ℕ) = 1) : p := by simpa using h
lemma it0 {p : Prop} {_ : Decidable p} (h : (if p then 0 else 1 : ℕ) = 0) : p := by simpa using h
lemma cell2_ok (P : Pos s) (h : ‖x - c‖ ≤ r) (X : ∀ s a, 0 < ‖x - pN s a‖) {al ah bl bh gr a b g : ℝ} (A : al ≤ a ∧ a ≤ ah) (B : bl ≤ b ∧ b ≤ bh)
    (H : cell2 s (c 0) (c 1) (c 2) r al ah bl bh gr = 1) (a0 : 0 ≤ al) (b0 : 0 ≤ bl) (G : g ≤ gr) : Ineq s x a b g := by
  replace H := it1 H
  simp only [dN_eq, dT_eq] at H; push_cast at H
  obtain ⟨o1, o2, H⟩ := H
  --> o1 : 0 ≤ zh s * al - (ah + bh) - 1 ∨ 0 < ‖c - pN s 51‖ - r
  --> o2 : (∑ x ∈ range 57, if 0 < ‖c - pN s x‖ - r ∨ 0 ≤ Zo x * (2e-2 * bl - ah) then 0 else 1) = 0
  rw [show hh s = _ from dN_eq s 51 (pN (1-s) 51)] at H
  have z0 : 0 ≤ zh s := P.zz
  have k1 := prot_ok h (X s 51) (X (1-s) 51) (k' := zh s * a - (a+b)) (by linarith [mul_le_mul_of_nonneg_left A.1 z0, A.2, B.2]) o1
  --> k1 : prot (zh s * al - (ah + bh)) ‖c - pN s 51‖ ‖c - pN (1 - s) 51‖ r ‖pN (1 - s) 51 - pN s 51‖ ≤ (zh s * a - (a + b) - 1) / ‖x - pN s 51‖ + 1 / ‖x - pN (1 - s) 51‖
  have k2 := sum_le_sum fun j hj => nuc_ok (b := b) (e := 0.02*bl-ah) (P.z j hj) (a0.trans A.1) (X s j) (near h _) (by linarith [A.2, B.1]) (it0 (sum_eq_zero_iff.1 o2 j hj))
  --> k2 : (∑ i ∈ range 57, if cs 0 < ‖c - pN s i‖ - r then 0 else min 0 (qlo (Zo i * (2e-2 * bl - ah)) (‖c - pN s i‖ - r) (‖c - pN s i‖ + r))) ≤ ∑ i ∈ range 57, (b * BB (1.02 * Zo i) ‖x - pN s i‖ - (a + b) * (Zo i / ‖x - pN s i‖) + (a + b) * vv (Zo i) ‖x - pN s i‖)
  simp only [sum_add_distrib, sum_sub_distrib, ← mul_sum] at k2
  --> k2 : … ≤ b * ∑ i ∈ range 57, BB (1.02 * Zo i) ‖x - pN s i‖ - (a + b) * ∑ i ∈ range 57, Zo i / ‖x - pN s i‖ + (a + b) * ∑ i ∈ range 57, vv (Zo i) ‖x - pN s i‖
  have k3 := conc (add_nonneg a0 b0) (add_le_add A.1 B.1) (add_le_add A.2 B.2)
    (sum_le_sum fun j hj => mul_le_mul_of_nonneg_left (klo_ok P.m (norm_nonneg _) (near h (pT s 2 j)).2) (P.q j hj))
    (add_le_add (le_refl (k0 s)) (sum_le_sum fun j hj => vreg_ok (P.z j hj) (near h (pN s j)).1))
    (add_nonneg (by have := P.m; unfold k0; positivity) (sum_nonneg fun j hj => by have := P.z j hj; unfold vv pen; /-> j : ℕ;  hj : j ∈ range 57;  this : 0 ≤ Zo j  ⊢ 0 ≤ if ‖x - pN s j‖ < 0.9 then 1.7 * Zo j + (1.02 * Zo j) ^ 2 / 2 * (1 - ‖x - pN s j‖ / 0.9) ^ 2 else Zo j / ‖x - pN s j‖ -/ positivity))
  unfold Ineq Phi
  --> ⊢ 0 ≤ ep s + 2 * √(a + b) * ∑ j ∈ range (cnt 2), TT s 2 j 3 * softCoulomb (mu s) ‖x - pT s 2 j‖ - (a + b) * (k0 s + ∑ j ∈ range 57, Zo j / ‖x - pN s j‖) + (zh s * a - (a + b) - 1) / ‖x - pN s 51‖ + 1 / ‖x - pN (1 - s) 51‖ + b * ∑ j ∈ range 57, BB (1.02 * Zo j) ‖x - pN s j‖ - a * zh s ^ 2 / 18 - g / 2
  linarith only [H, k1, k2, k3, G, mul_le_mul_of_nonneg_right A.2 (sq_nonneg (zh s))]
lemma cell_ok (P : Pos s) (h : ‖x - c‖ ≤ r) (X : ∀ s a, 0 < ‖x - pN s a‖) (H : cell s (c 0) (c 1) (c 2) r = 1) : Good s x :=
  cell2_ok P h X (chi_ok P.a h) (chi_ok P.b h) (by simpa [cell] using H) (sq_nonneg _) (sq_nonneg _)
    (add_le_add (pow_le_pow_left₀ (norm_nonneg _) (glip_ok P.a h) 2) (pow_le_pow_left₀ (norm_nonneg _) (glip_ok P.b h) 2))
def In (x : Space) (a b c h : ℝ) : Prop := |x 0 - a| ≤ h ∧ |x 1 - b| ≤ h ∧ |x 2 - c| ≤ h
lemma oct {a b c h : ℝ} (H : In x a b c h) : ∃ j < 8, In x (a + off (j/4) (h/2)) (b + off (j/2%2) (h/2)) (c + off (j%2) (h/2)) (h/2) := by
  have : ∀ {x a : ℝ}, |x-a| ≤ h → ∃ j < 2, |x - (a + off j (h/2))| ≤ h/2 := by
    intro x a k
    --> H : In x✝ a✝ b c h;  x : ℝ;  k : |x - a| ≤ h
    rcases le_total x a with c | c
    --> H : In x✝ a✝ b c✝ h;  c : x ≤ a
    · use 0; simp [off]; /-> ⊢ |x - (a + -(h / 2))| ≤ h / 2 -/ grind
    --> H : In x✝ a✝ b c✝ h;  c : a ≤ x
    · use 1; simp [off]; /-> ⊢ |x - (a + h / 2)| ≤ h / 2 -/ grind
  obtain ⟨i, _, A⟩ := this H.1; obtain ⟨j, _, B⟩ := this H.2.1; obtain ⟨k, _, C⟩ := this H.2.2
  --> i : ℕ;  left✝² : i < 2;  A : |x.ofLp 0 - (a + off i (h / 2))| ≤ h / 2;  j : ℕ;  left✝¹ : j < 2
  --> B : |x.ofLp 1 - (b + off j (h / 2))| ≤ h / 2;  k : ℕ;  left✝ : k < 2
  --> C : |x.ofLp 2 - (c + off k (h / 2))| ≤ h / 2
  refine ⟨4*i+2*j+k, by omega, ?_⟩
  --> ⊢ In x (a + off ((4 * i + 2 * j + k) / 4) (h / 2)) (b + off ((4 * i + 2 * j + k) / 2 % 2) (h / 2)) (c + off ((4 * i + 2 * j + k) % 2) (h / 2)) (h / 2)
  rw [show (4*i+2*j+k)/4 = i by omega, show (4*i+2*j+k)/2%2 = j by omega, show (4*i+2*j+k)%2 = k by omega]
  --> ⊢ In x (a + off i (h / 2)) (b + off j (h / 2)) (c + off k (h / 2)) (h / 2)
  exact ⟨A, B, C⟩
lemma tree_ok (P : Pos s) (X : ∀ s a, 0 < ‖x - pN s a‖) (n : ℕ) : ∀ a b c h, In x a b c h → tree s n a b c h = 0 → Good s x := by
  induction n with
  --> ⊢ ∀ (a b c h : ℝ), In x a b c h → tree s 0 a b c h = 0 → Good s x
  | zero => intro a b c h _ H; rw [tree] at H; /-> a b c h : ℝ;  a✝ : In x a b c h;  H : (if 0 = 0 then 1 else if cell s a b c (1.7321 * h) = 1 then 0 else ∑ j ∈ range 8, tree s (0 - 1) (a + off (j / 4) (h / 2)) (b + off (j / 2 % 2) (h / 2)) (c + off (j % 2) (h / 2)) (h / 2)) = 0 -/ simp at H
  | succ n ih =>
    --> ih : ∀ (a b c h : ℝ), In x a b c h → tree s n a b c h = 0 → Good s x
    --> ⊢ ∀ (a b c h : ℝ), In x a b c h → tree s (n + 1) a b c h = 0 → Good s x
    intro a b c h I H
    --> a b c h : ℝ;  I : In x a b c h;  H : tree s (n + 1) a b c h = 0
    rw [tree, if_neg (by omega)] at H
    --> H : (if cell s a b c (1.7321 * h) = 1 then 0 else ∑ j ∈ range 8, tree s (n + 1 - 1) (a + off (j / 4) (h / 2)) (b + off (j / 2 % 2) (h / 2)) (c + off (j % 2) (h / 2)) (h / 2)) = 0
    split_ifs at H with k
    --> k : cell s a b c (1.7321 * h) = 1;  H : 0 = 0
    · refine cell_ok (c := !₂[a,b,c]) P ?_ X k
      --> ⊢ ‖x - !₂[a, b, c]‖ ≤ 1.7321 * h
      have := (abs_nonneg _).trans I.1
      --> this : 0 ≤ h
      rw [← nr_eq]; refine Real.sqrt_le_iff.2 ⟨by positivity, ?_⟩
      --> ⊢ (x - !₂[a, b, c]).ofLp 0 * (x - !₂[a, b, c]).ofLp 0 + (x - !₂[a, b, c]).ofLp 1 * (x - !₂[a, b, c]).ofLp 1 + (x - !₂[a, b, c]).ofLp 2 * (x - !₂[a, b, c]).ofLp 2 ≤ (1.7321 * h) ^ 2
      have q : ∀ {t : ℝ}, |t| ≤ h → t^2 ≤ h^2 := fun k => sq_le_sq.2 (k.trans (le_abs_self _))
      simp; /-> ⊢ (x.ofLp 0 - a) * (x.ofLp 0 - a) + (x.ofLp 1 - b) * (x.ofLp 1 - b) + (x.ofLp 2 - c) * (x.ofLp 2 - c) ≤ (1.7321 * h) ^ 2 -/ linarith [q I.1, q I.2.1, q I.2.2, sq_nonneg h]
    --> k : ¬cell s a b c (1.7321 * h) = 1
    --> H : ∑ j ∈ range 8, tree s (n + 1 - 1) (a + off (j / 4) (h / 2)) (b + off (j / 2 % 2) (h / 2)) (c + off (j % 2) (h / 2)) (h / 2) = 0
    · obtain ⟨j, hj, J⟩ := oct I
      --> j : ℕ;  hj : j < 8
      --> J : In x (a + off (j / 4) (h / 2)) (b + off (j / 2 % 2) (h / 2)) (c + off (j % 2) (h / 2)) (h / 2)
      exact ih _ _ _ _ J (by simpa using sum_eq_zero_iff.1 H j (mem_range.2 hj))
lemma tail_g (H : ∀ j ∈ range (cnt m), 0 < TT s m j 4 ∧ 1000000 ≤ ‖x - pT s m j‖) : chi s m x ^ 2 ≤ tv s m ^ 2 ∧ ‖grd s m x‖ ^ 2 ≤ tg s m ^ 2 := by
  have E : ∀ {e d : ℝ}, 0 < e → 1000000 ≤ d → Real.exp (-e*d^2) ≤ (e*d^2)⁻¹ := by
    intro e d _ _
    --> e d : ℝ;  a✝¹ : 0 < e;  a✝ : 1000000 ≤ d
    rw [neg_mul, Real.exp_neg]; /-> ⊢ (Real.exp (e * d ^ 2))⁻¹ ≤ (e * d ^ 2)⁻¹ -/ exact inv_anti₀ (by positivity) (by linarith [Real.add_one_le_exp (e*d^2)])
  rw [← sq_abs, ← Real.norm_eq_abs]
  --> ⊢ ‖chi s m x‖ ^ 2 ≤ tv s m ^ 2 ∧ ‖grd s m x‖ ^ 2 ≤ tg s m ^ 2
  constructor <;> refine pow_le_pow_left₀ (norm_nonneg _) (norm_sum_le_of_le _ fun j hj => ?_) 2 <;> obtain ⟨a, b⟩ := H j hj <;>
    simp only [norm_smul, Real.norm_eq_abs, abs_mul, Real.abs_exp, abs_neg, abs_two, abs_of_pos a] <;> grw [E a b] <;> push_cast <;>
    generalize ‖x - pT s m j‖ = d at b <;> have d0 : 0 < d := (by linarith)
  --> j : ℕ;  hj : j ∈ range (cnt m);  a : 0 < TT s m j 4;  d : ℝ;  b : 1000000 ≤ d;  d0 : 0 < d
  --> ⊢ |TT s m j 3| * (TT s m j 4 * d ^ 2)⁻¹ ≤ |TT s m j 3| / TT s m j 4 / 1000000000000
  · calc _ = |TT s m j 3| / TT s m j 4 / d^2 := by ring
      _ ≤ _ := by gcongr; /-> ⊢ 1000000000000 ≤ d ^ 2 -/ nlinarith
  --> j : ℕ;  hj : j ∈ range (cnt m);  a : 0 < TT s m j 4;  d : ℝ;  b : 1000000 ≤ d;  d0 : 0 < d
  --> ⊢ 2 * TT s m j 4 * (|TT s m j 3| * (TT s m j 4 * d ^ 2)⁻¹) * d ≤ 2 * |TT s m j 3| / 1000000
  · calc _ = 2 * |TT s m j 3| / d := by field_simp
      _ ≤ _ := by gcongr
end My
end
end

-- Module Last
section
open QM Finset Numerics
noncomputable section
namespace My
def Ls (s : ℕ) := nucleiOf 57 ZZ (XX s)
lemma L0 : Ls 0 = moved := rfl
lemma L1 : Ls 1 = nuclei := rfl
lemma same (a : ℕ) (h : a < 57) (k : a ≠ 51) : pN 0 a = pN 1 a := by
  interval_cases a <;> first | exact absurd rfl k | rfl
lemma vn_eq (s x) : vn (Ls s) x = (∑ j ∈ range 57, Zo j / ‖x - pN s j‖) + 1 / ‖x - pN s 51‖ := by
  have z : ZZ 51 = 1 := by simp [ZZ]
  trans ∑ j ∈ range 57, (Zo j / ‖x - pN s j‖ + if j = 51 then 1 / ‖x - pN s 51‖ else 0)
  --> ⊢ vn (Ls s) x = ∑ j ∈ range 57, (Zo j / ‖x - pN s j‖ + if j = 51 then 1 / ‖x - pN s 51‖ else 0)
  · rw [vn, Ls, sum_nucleiOf]; refine sum_congr rfl fun j _ => ?_
    --> j : ℕ;  x✝ : j ∈ range 57
    --> ⊢ (ZZ j, !₂[XX s j 0, XX s j 1, XX s j 2]).1 / ‖x - (ZZ j, !₂[XX s j 0, XX s j 1, XX s j 2]).2‖ = Zo j / ‖x - pN s j‖ + …
    by_cases c : j = 51 <;> simp [Zo, c, z, pN]
  --> ⊢ ∑ j ∈ range 57, (Zo j / ‖x - pN s j‖ + if j = 51 then 1 / ‖x - pN s 51‖ else 0) = …
  · simp [sum_add_distrib]
lemma chi_t {s m} (h : ∀ j ∈ range (cnt m), 0 < TT s m j 4) : Trial (chi s m) := by
  unfold chi; apply Trial.sum; intro j hj; have := h j hj; /-> j : ℕ;  hj : j ∈ range (cnt m);  this : 0 < TT s m j 4  ⊢ Trial fun x => TT s m j 3 * Real.exp (-TT s m j 4 * ‖x - pT s m j‖ ^ 2) -/ fun_prop (disch := positivity)
lemma chi_s (s m) : ContDiff ℝ (⊤ : ℕ∞) (chi s m) :=
  ContDiff.sum fun _ _ => contDiff_const.mul (contDiff_const.mul ((contDiff_id.sub contDiff_const).norm_sq ℝ)).exp
lemma ov_ok {s} (P : Pos s) {e : ℝ} (he : 0 ≤ e) : Integrable (fun x => Real.exp (-e*‖x - pN s 51‖^2) * chi s 0 x ^ 2) ∧
    ∫ x, Real.exp (-e*‖x - pN s 51‖^2) * chi s 0 x ^ 2 = ov s e := by
  let F := fun i j x => TT s 0 i 3 * TT s 0 j 3 * (gto e (pN s 51) 0 x * (gto (TT s 0 i 4) (pT s 0 i) 0 x * gto (TT s 0 j 4) (pT s 0 j) 0 x))
  have E : ∀ x, Real.exp (-e*‖x - pN s 51‖^2) * chi s 0 x ^ 2 = ∑ i ∈ range (cnt 0), ∑ j ∈ range (cnt 0), F i j x := by
    intro x; rw [sq (chi _ _ _), chi, sum_mul_sum]; simp only [mul_sum]
    --> x : Space
    --> ⊢ ∑ x_1 ∈ range (cnt 0), ∑ i ∈ range (cnt 0), Real.exp (-e * ‖x - pN s 51‖ ^ 2) * (TT s 0 x_1 3 * Real.exp (-TT s 0 x_1 4 * ‖x - pT s 0 x_1‖ ^ 2) * (TT s 0 i 3 * Real.exp (-TT s 0 i 4 * ‖x - pT s 0 i‖ ^ 2))) = …
    refine sum_congr rfl fun i _ => sum_congr rfl fun j _ => ?_
    --> i : ℕ;  x✝¹ : i ∈ range (cnt 0);  j : ℕ;  x✝ : j ∈ range (cnt 0)
    --> ⊢ Real.exp (-e * ‖x - pN s 51‖ ^ 2) * (TT s 0 i 3 * … * (TT s 0 j 3 * Real.exp (-TT s 0 j 4 * ‖x - pT s 0 j‖ ^ 2))) = F i j x
    simp [F, gto]; /-> ⊢ Real.exp (-(e * ‖x - pN s 51‖ ^ 2)) * (TT s 0 i 3 * Real.exp (-(TT s 0 i 4 * ‖x - pT s 0 i‖ ^ 2)) * (TT s 0 j 3 * Real.exp (-(TT s 0 j 4 * ‖x - pT s 0 j‖ ^ 2)))) = TT s 0 i 3 * TT s 0 j 3 * (Real.exp (-(e * ‖x - pN s 51‖ ^ 2)) * (Real.exp (-(TT s 0 i 4 * ‖x - pT s 0 i‖ ^ 2)) * Real.exp (-(TT s 0 j 4 * ‖x - pT s 0 j‖ ^ 2)))) -/ ring
  have I : ∀ i ∈ range (cnt 0), ∀ j ∈ range (cnt 0), Integrable (F i j) := by
    intro i hi j hj; have := P.a i hi; have := P.a j hj
    --> i : ℕ;  hi : i ∈ range (cnt 0);  j : ℕ;  hj : j ∈ range (cnt 0);  this✝ : 0 < TT s 0 i 4
    --> this : 0 < TT s 0 j 4
    refine Integrable.const_mul (Integrable.bdd_mul (c := 1) (by fun_prop (disch := assumption)) (Continuous.aestronglyMeasurable (by unfold gto; fun_prop)) (.of_forall fun x => ?_)) _
    --> x : Space  ⊢ ‖gto e (pN s 51) 0 x‖ ≤ 1
    simp [gto]; /-> ⊢ 0 ≤ e * ‖x - pN s 51‖ ^ 2 -/ positivity
  have J := fun i hi => integrable_finsetSum _ (I i hi)
  --> J : ∀ i ∈ range (cnt 0), Integrable (fun a => ∑ i_1 ∈ range (cnt 0), F i i_1 a) volume
  simp only [E]
  --> ⊢ Integrable (fun x => ∑ i ∈ range (cnt 0), ∑ j ∈ range (cnt 0), F i j x) volume ∧ ∫ (x : Space), ∑ i ∈ range (cnt 0), ∑ j ∈ range (cnt 0), F i j x = ov s e
  refine ⟨integrable_finsetSum _ J, ?_⟩
  --> ⊢ ∫ (x : Space), ∑ i ∈ range (cnt 0), ∑ j ∈ range (cnt 0), F i j x = ov s e
  rw [integral_finsetSum _ J]; refine sum_congr rfl fun i hi => ?_
  --> i : ℕ;  hi : i ∈ range (cnt 0)
  --> ⊢ ∫ (a : Space), ∑ i_1 ∈ range (cnt 0), F i i_1 a ∂volume = ∑ j ∈ range (cnt 0), TT s 0 i 3 * TT s 0 j 3 * ∏ k ∈ range 3, tri (TT s 0 i 4) (TT s 0 j 4) e (TT s 0 i k) (TT s 0 j k) (XX s 51 k)
  rw [integral_finsetSum _ (I i hi)]; refine sum_congr rfl fun j hj => ?_
  --> j : ℕ;  hj : j ∈ range (cnt 0)  ⊢ ∫ (a : Space), F i j a ∂volume = …
  simp only [F]
  --> ⊢ ∫ (a : Space), TT s 0 i 3 * TT s 0 j 3 * (gto e (pN s 51) 0 a * (gto (TT s 0 i 4) (pT s 0 i) 0 a * gto (TT s 0 j 4) (pT s 0 j) 0 a)) ∂volume = …
  rw [integral_const_mul, gto_triple (by linarith [P.a i hi, P.a j hj])]
  --> ⊢ TT s 0 i 3 * TT s 0 j 3 * ∏ k, qm_triple (TT s 0 i 4) ((pT s 0 i).ofLp k) (0 k) (TT s 0 j 4) ((pT s 0 j).ofLp k) (0 k) e ((pN s 51).ofLp k) (0 k) = …
  have q : ∀ h u v, qm_expansion 0 0 0 h u v = 1 := by intros; rw [qm_expansion]; /-> ⊢ (if 0 + 0 < 0 then 0 else if 0 > 0 then (if 0 = 0 then 0 else h✝ * qm_expansion (0 - 1) 0 (0 - 1) h✝ u✝ v✝) + u✝ * qm_expansion (0 - 1) 0 0 h✝ u✝ v✝ + ↑(0 + 1) * qm_expansion (0 - 1) 0 (0 + 1) h✝ u✝ v✝ else if 0 > 0 then (if 0 = 0 then 0 else h✝ * qm_expansion 0 (0 - 1) (0 - 1) h✝ u✝ v✝) + v✝ * qm_expansion 0 (0 - 1) 0 h✝ u✝ v✝ + ↑(0 + 1) * qm_expansion 0 (0 - 1) (0 + 1) h✝ u✝ v✝ else 1) = 1 -/ simp
  simp [Fin.prod_univ_three, prod_range_succ, qm_triple, tri, q, pT, pN]
lemma maj_ok (M : ∀ j < cnt 3, 0 ≤ mb j ∧ 0 ≤ me j) (H : ∀ i : ℕ, i < 30000 → dup (i/1000) ((i+1)/1000) ≤ maj ((i+1)/1000)) {t : ℝ} (h : 0 ≤ t) : dup t t ≤ maj t := by
  have p : 0 ≤ 4-4*t+2*t^2 := by linarith [sq_nonneg (t-1)]
  rcases lt_or_ge t 30 with c | c
  --> c : t < 30
  · have a : (⌊1000*t⌋₊:ℝ)/1000 ≤ t := by linarith [Nat.floor_le (show 0 ≤ 1000*t by positivity)]
    have b : t ≤ ((⌊1000*t⌋₊:ℝ)+1)/1000 := by linarith [Nat.lt_floor_add_one (1000*t)]
    refine le_trans ?_ ((H ⌊1000*t⌋₊ ((Nat.floor_lt (by positivity)).2 (by push_cast; linarith))).trans ?_)
    --> ⊢ dup t t ≤ dup (↑⌊1000 * t⌋₊ / 1000) ((↑⌊1000 * t⌋₊ + 1) / 1000)
    · unfold dup
      --> ⊢ 4 / 9 * Real.exp (-t) ^ 2 + 5 / 2304 * (4 - 4 * t + 2 * t ^ 2) * Real.exp (-t) ≤ 4 / 9 * Real.exp (-(↑⌊1000 * t⌋₊ / 1000)) ^ 2 + 5 / 2304 * (4 - 4 * (↑⌊1000 * t⌋₊ / 1000) + 2 * ((↑⌊1000 * t⌋₊ + 1) / 1000) ^ 2) * Real.exp (-(↑⌊1000 * t⌋₊ / 1000))
      refine add_le_add (by gcongr) (mul_le_mul_of_nonneg (by gcongr) (by gcongr) (by positivity) (by positivity))
    --> ⊢ maj ((↑⌊1000 * t⌋₊ + 1) / 1000) ≤ maj t
    · refine add_le_add le_rfl (sum_le_sum fun j hj => ?_)
      --> j : ℕ;  hj : j ∈ range (cnt 3)
      --> ⊢ mb j * Real.exp (-me j * ((↑⌊1000 * t⌋₊ + 1) / 1000) ^ 2) ≤ mb j * Real.exp (-me j * t ^ 2)
      obtain ⟨_, _⟩ := M j (mem_range.1 hj)
      --> left✝ : 0 ≤ mb j;  right✝ : 0 ≤ me j
      simp only [neg_mul]; /-> ⊢ mb j * Real.exp (-(me j * ((↑⌊1000 * t⌋₊ + 1) / 1000) ^ 2)) ≤ mb j * Real.exp (-(me j * t ^ 2)) -/ gcongr
  --> c : 30 ≤ t
  · refine le_add_of_le_of_nonneg ?_ (sum_nonneg fun j hj => mul_nonneg (M j (mem_range.1 hj)).1 (Real.exp_nonneg _))
    --> ⊢ dup t t ≤ 1e-7
    have a := Real.pow_div_factorial_le_exp t h 10
    --> a : t ^ 10 / ↑(Nat.factorial 10) ≤ Real.exp t
    norm_num [Nat.factorial] at a
    --> a : t ^ 10 / 3628800 ≤ Real.exp t
    have b : (30:ℝ)^8*t^2 ≤ t^8*t^2 := by gcongr
    have e : Real.exp (-t) ≤ 1 := by simpa
    rw [show dup t t = (4/9*Real.exp (-t) + 5/2304*(4-4*t+2*t^2)) / Real.exp t by simp only [dup, Real.exp_neg]; ring, div_le_iff₀ (Real.exp_pos _)]
    --> ⊢ 4 / 9 * Real.exp (-t) + 5 / 2304 * (4 - 4 * t + 2 * t ^ 2) ≤ 1e-7 * Real.exp t
    linarith [sq_nonneg (t-30)]
lemma cP_ok {s} (P : Pos s) (z : 0 < zh s) (M : ∀ j < cnt 3, 0 ≤ mb j ∧ 0 ≤ me j) (H : ∀ t, 0 ≤ t → dup t t ≤ maj t) :
    ∑ q ∈ hydrogenShells 2, hw (zh s) q * ∫ y, (hydrogenState (zh s) q (y - pN s 51) * chi s 0 y) ^ 2 ≤ cP s := by
  have k : ∀ f g : Space → ℝ, Trial f → Trial g → Integrable fun y => (f y * g y)^2 := by intros; /-> f✝ g✝ : Space → ℝ;  a✝¹ : Trial f✝;  a✝ : Trial g✝  ⊢ Integrable (fun y => (f✝ y * g✝ y) ^ 2) volume -/ fun_prop
  have I := fun q (hq : q ∈ hydrogenShells 2) => (k (fun y => hydrogenState (zh s) q (y - pN s 51)) _ ((trial_hydrogenState z hq).comp (by fun_prop)) (chi_t P.a)).const_mul (hw (zh s) q)
  --> I : ∀ q ∈ hydrogenShells 2, Integrable (fun x => hw (zh s) q * (hydrogenState (zh s) q (x - pN s 51) * chi s 0 x) ^ 2) volume
  have O := fun j (hj : j ∈ range (cnt 3)) => ov_ok P (mul_nonneg (M j (mem_range.1 hj)).2 (sq_nonneg (zh s)))
  --> O : ∀ j ∈ range (cnt 3), Integrable (fun x => Real.exp (-(me j * zh s ^ 2) * ‖x - pN s 51‖ ^ 2) * chi s 0 x ^ 2) volume ∧ ∫ (x : Space), Real.exp (-(me j * zh s ^ 2) * ‖x - pN s 51‖ ^ 2) * chi s 0 x ^ 2 = ov s (me j * zh s ^ 2)
  have J := fun j hj => (O j hj).1.const_mul (mb j)
  --> J : ∀ j ∈ range (cnt 3), Integrable (fun x => mb j * (Real.exp (-(me j * zh s ^ 2) * ‖x - pN s 51‖ ^ 2) * chi s 0 x ^ 2)) volume
  have K := (ov_ok P le_rfl).1.const_mul 0.0000001
  --> K : Integrable (fun x => 1e-7 * (Real.exp (-0 * ‖x - pN s 51‖ ^ 2) * chi s 0 x ^ 2)) volume
  simp only [← integral_const_mul]
  --> ⊢ ∑ x ∈ hydrogenShells 2, ∫ (a : Space), hw (zh s) x * (hydrogenState (zh s) x (a - pN s 51) * chi s 0 a) ^ 2 ≤ cP s
  rw [← integral_finsetSum _ I]
  --> ⊢ ∫ (a : Space), ∑ i ∈ hydrogenShells 2, hw (zh s) i * (hydrogenState (zh s) i (a - pN s 51) * chi s 0 a) ^ 2 ∂volume ≤ cP s
  refine (integral_mono (integrable_finsetSum _ I) ((K.add (integrable_finsetSum _ J)).const_mul (zh s^5/Real.pi)) fun x => ?_).trans (le_of_eq ?_)
  --> x : Space
  --> ⊢ ∑ i ∈ hydrogenShells 2, hw (zh s) i * (hydrogenState (zh s) i (x - pN s 51) * chi s 0 x) ^ 2 ≤ zh s ^ 5 / Real.pi * ((fun x => 1e-7 * (Real.exp (-0 * ‖x - pN s 51‖ ^ 2) * chi s 0 x ^ 2)) + fun a => ∑ i ∈ range (cnt 3), mb i * (Real.exp (-(me i * zh s ^ 2) * ‖a - pN s 51‖ ^ 2) * chi s 0 a ^ 2)) x
  · simp only [mul_pow, ← mul_assoc, ← sum_mul, Pi.add_apply, ← add_mul]
    --> ⊢ (∑ i ∈ hydrogenShells 2, hw (zh s) i * … ^ 2) * chi s 0 x ^ 2 ≤ zh s ^ 5 / Real.pi * (1e-7 * Real.exp (-0 * ‖x - pN s 51‖ ^ 2) + ∑ i ∈ range (cnt 3), mb i * Real.exp (-(me i * zh s ^ 2) * ‖x - pN s 51‖ ^ 2)) * chi s 0 x ^ 2
    rw [hdens z]
    --> ⊢ zh s ^ 5 / Real.pi * (4 / 9 * Real.exp (-(zh s * ‖x - pN s 51‖)) ^ 2 + 5 / 2304 * (4 - 4 * (zh s * ‖x - pN s 51‖) + 2 * (zh s * ‖x - pN s 51‖) ^ 2) * Real.exp (-(zh s * ‖x - pN s 51‖))) * chi s 0 x ^ 2 ≤ …
    refine mul_le_mul_of_nonneg_right (mul_le_mul_of_nonneg_left ((H (zh s * ‖x - pN s 51‖) (by positivity)).trans ?_) (by positivity)) (sq_nonneg _)
    --> ⊢ maj (zh s * ‖x - pN s 51‖) ≤ … + …
    simp [maj, mul_pow, mul_assoc]
  --> ⊢ ∫ (x : Space), zh s ^ 5 / Real.pi * ((fun x => 1e-7 * (Real.exp (-0 * ‖x - pN s 51‖ ^ 2) * chi s 0 x ^ 2)) + fun a => ∑ i ∈ range (cnt 3), mb i * (Real.exp (-(me i * zh s ^ 2) * ‖a - pN s 51‖ ^ 2) * chi s 0 a ^ 2)) x ∂volume = cP s
  · rw [integral_const_mul, integral_add' K (integrable_finsetSum _ J), integral_finsetSum _ J, integral_const_mul, (ov_ok P le_rfl).2, cP]
    --> ⊢ zh s ^ 5 / Real.pi * (1e-7 * ov s 0 + ∑ i ∈ range (cnt 3), ∫ (a : Space), …) = zh s ^ 5 / Real.pi * (1e-7 * ov s 0 + ∑ j ∈ range (cnt 3), mb j * ov s (me j * zh s ^ 2))
    congr 2; /-> ⊢ ∑ i ∈ range (cnt 3), ∫ (a : Space), mb i * (Real.exp (-(me i * zh s ^ 2) * ‖a - pN s 51‖ ^ 2) * chi s 0 a ^ 2) = ∑ j ∈ range (cnt 3), mb j * ov s (me j * zh s ^ 2) -/ exact sum_congr rfl fun j hj => by rw [integral_const_mul, (O j hj).2]
theorem side (F : Num.Facts) (s : ℕ) (hs : s < 2) : (molecule 216 108 (Ls (1-s))).groundEnergy - (molecule 216 108 (Ls s)).groundEnergy < bnd s := by
  obtain ⟨f1, f2, f3, f4, f5, f6, f7, f8, f9, f10, -⟩ := F
  --> f1 : ∀ a < 57, 0 ≤ ZZ a;  f2 : ∀ j < cnt 3, 0 ≤ mb j ∧ 0 ≤ me j
  --> f3 : ∀ i < 30000, dup (↑i / 1000) ((↑i + 1) / 1000) ≤ maj ((↑i + 1) / 1000)
  --> f4 : ∀ s < 2, 0 < zh s ∧ 0 < mu s
  --> f5 : ∀ s < 2, ∀ m < 2, ∀ j < cnt m, 0 < TT s m j 4 ∧ dT s m j (XX s 51 0) (XX s 51 1) (XX s 51 2) < 1000
  --> f6 : ∀ s < 2, ∀ j < cnt 2, 0 ≤ TT s 2 j 3
  --> f7 : ∀ s < 2, ∀ a < 57, ∀ b < 57, a = b ∨ 1.8 < dN s a (XX s b 0) (XX s b 1) (XX s b 2) ∧ dN s a (XX s b 0) (XX s b 1) (XX s b 2) < 1000
  --> f8 : ∀ s < 2, 1e-6 + (tv s 0 ^ 2 + tv s 1 ^ 2) * (k0 s + zh s ^ 2 / 18 + ∑ a ∈ range 57, ZZ a) + (tg s 0 ^ 2 + tg s 1 ^ 2) / 2 < ep s
  --> f9 : ∀ s < 2, cC s + 2 * cP s + 216 * ep s + rep (1 - s) - rep s < bnd s
  --> f10 : ∀ j < 16, tree (j / 8) 36 (XX (j / 8) 51 0 + off (j % 8 / 4) 524288) (XX (j / 8) 51 1 + off (j % 8 / 2 % 2) 524288) (XX (j / 8) 51 2 + off (j % 8 % 2) 524288) 524288 = 0
  obtain ⟨z, m⟩ := f4 s hs
  --> z : 0 < zh s;  m : 0 < mu s
  have P : Pos s := ⟨m, z.le, fun j hj => by unfold Zo; split_ifs; simp; exact f1 j (mem_range.1 hj), fun j hj => f6 s hs j (mem_range.1 hj),
    fun j hj => (f5 s hs 0 (by omega) j (mem_range.1 hj)).1, fun j hj => (f5 s hs 1 (by omega) j (mem_range.1 hj)).1⟩
  have D : ∀ a ∈ range 57, ∀ b ∈ range 57, a = b ∨ 1.8 < ‖pN s b - pN s a‖ ∧ ‖pN s b - pN s a‖ < 1000 := by
    intro a ha b hb; rw [← dN_eq]; /-> a : ℕ;  ha : a ∈ range 57;  b : ℕ;  hb : b ∈ range 57  ⊢ a = b ∨ 1.8 < dN s a ((pN s b).ofLp 0) ((pN s b).ofLp 1) ((pN s b).ofLp 2) ∧ dN s a ((pN s b).ofLp 0) ((pN s b).ofLp 1) ((pN s b).ofLp 2) < 1000 -/ exact f7 s hs a (mem_range.1 ha) b (mem_range.1 hb)
  have G : ∀ x, (∀ s a, 0 < ‖x - pN s a‖) → Good s x := by
    intro x X
    --> x : Space;  X : ∀ (s a : ℕ), 0 < ‖x - pN s a‖
    rcases le_total ‖x - pN s 51‖ 1048576 with c | c
    --> c : ‖x - pN s 51‖ ≤ 1048576
    · have k := fun k => (PiLp.norm_apply_le (x - pN s 51) k).trans c
      --> k : ∀ (k : Fin 3), ‖(x - pN s 51).ofLp k‖ ≤ 1048576
      obtain ⟨j, hj, J⟩ := oct (show In x (XX s 51 0) (XX s 51 1) (XX s 51 2) 1048576 from ⟨k 0, k 1, k 2⟩)
      --> j : ℕ;  hj : j < 8
      --> J : In x (XX s 51 0 + off (j / 4) (1048576 / 2)) (XX s 51 1 + off (j / 2 % 2) (1048576 / 2)) (XX s 51 2 + off (j % 2) (1048576 / 2)) (1048576 / 2)
      have t := f10 (8*s+j) (by omega)
      --> t : tree ((8 * s + j) / 8) 36 (XX ((8 * s + j) / 8) 51 0 + off ((8 * s + j) % 8 / 4) 524288) (XX ((8 * s + j) / 8) 51 1 + off ((8 * s + j) % 8 / 2 % 2) 524288) (XX ((8 * s + j) / 8) 51 2 + off ((8 * s + j) % 8 % 2) 524288) 524288 = 0
      rw [show (8*s+j)/8 = s by omega, show (8*s+j)%8 = j by omega] at t
      --> t : tree s 36 (XX s 51 0 + off (j / 4) 524288) (XX s 51 1 + off (j / 2 % 2) 524288) (XX s 51 2 + off (j % 2) 524288) 524288 = 0
      rw [show (1048576:ℝ)/2 = 524288 by norm_num] at J
      --> J : In x (XX s 51 0 + off (j / 4) 524288) (XX s 51 1 + off (j / 2 % 2) 524288) (XX s 51 2 + off (j % 2) 524288) 524288
      exact tree_ok P X _ _ _ _ _ J t
    --> c : 1048576 ≤ ‖x - pN s 51‖
    have far : ∀ p, ‖pN s 51 - p‖ < 1000 → 1000000 ≤ ‖x - p‖ := fun p h => by
      --> p : Space;  h : ‖pN s 51 - p‖ < 1000  ⊢ 1000000 ≤ ‖x - p‖
      linarith only [c, h, norm_sub_le_norm_sub_add_norm_sub x p (pN s 51), norm_sub_rev p (pN s 51)]
    have T := fun m hm => tail_g (x := x) (s := s) (m := m) fun j hj => (f5 s hs m hm j (mem_range.1 hj)).imp id fun h => far _ (by rw [← dT_eq]; /-> m : ℕ;  hm : m < 2;  j : ℕ;  hj : j ∈ range (cnt m);  h : dT s m j (XX s 51 0) (XX s 51 1) (XX s 51 2) < 1000  ⊢ dT s m j ((pN s 51).ofLp 0) ((pN s 51).ofLp 1) ((pN s 51).ofLp 2) < 1000 -/ exact h)
    --> T : ∀ m < 2, chi s m x ^ 2 ≤ tv s m ^ 2 ∧ ‖grd s m x‖ ^ 2 ≤ tg s m ^ 2
    have N : ∀ j ∈ range 57, 1000000 ≤ ‖x - pN s j‖ := fun j hj => far _ (by
      --> j : ℕ;  hj : j ∈ range 57  ⊢ ‖pN s 51 - pN s j‖ < 1000
      rcases D j hj 51 (by simp) with rfl | h
      --> hj : 51 ∈ range 57  ⊢ ‖pN s 51 - pN s 51‖ < 1000
      · simp
      --> h : 1.8 < ‖pN s 51 - pN s j‖ ∧ ‖pN s 51 - pN s j‖ < 1000
      · exact h.2)
    obtain ⟨a1, a2⟩ := T 0 (by omega); obtain ⟨b1, b2⟩ := T 1 (by omega)
    --> a1 : chi s 0 x ^ 2 ≤ tv s 0 ^ 2;  a2 : ‖grd s 0 x‖ ^ 2 ≤ tg s 0 ^ 2;  b1 : chi s 1 x ^ 2 ≤ tv s 1 ^ 2
    --> b2 : ‖grd s 1 x‖ ^ 2 ≤ tg s 1 ^ 2
    have B : ∑ j ∈ range 57, BB (1.02 * Zo j) ‖x - pN s j‖ = 0 := sum_eq_zero fun j hj => if_neg (by linarith only [N j hj])
    have V : vn (Ls s) x ≤ ∑ j ∈ range 57, ZZ j := by
      rw [vn, Ls, sum_nucleiOf]; /-> ⊢ ∑ a ∈ range 57, (ZZ a, !₂[XX s a 0, XX s a 1, XX s a 2]).1 / ‖x - (ZZ a, !₂[XX s a 0, XX s a 1, XX s a 2]).2‖ ≤ ∑ j ∈ range 57, ZZ j -/ exact sum_le_sum fun j hj => div_le_self (f1 j (mem_range.1 hj)) (le_trans (by norm_num) (N j hj))
    rw [vn_eq] at V
    --> V : ∑ j ∈ range 57, Zo j / ‖x - pN s j‖ + 1 / ‖x - pN s 51‖ ≤ ∑ j ∈ range 57, ZZ j
    have S : 0 ≤ ∑ j ∈ range 57, ZZ j := sum_nonneg fun j hj => f1 j (mem_range.1 hj)
    have ph : 0 ≤ Phi s x := sum_nonneg fun j hj => mul_nonneg (P.q j hj) (softCoulomb_nonneg m.le _)
    have u := mul_le_mul_of_nonneg_right (add_le_add a1 b1) (show 0 ≤ k0 s + zh s^2/18 + ∑ j ∈ range 57, ZZ j by unfold k0; /-> ⊢ 0 ≤ 2 * mu s / √Real.pi + zh s ^ 2 / 18 + ∑ j ∈ range 57, ZZ j -/ positivity)
    --> u : (chi s 0 x ^ 2 + chi s 1 x ^ 2) * (k0 s + zh s ^ 2 / 18 + ∑ j ∈ range 57, ZZ j) ≤ (tv s 0 ^ 2 + tv s 1 ^ 2) * (k0 s + zh s ^ 2 / 18 + ∑ j ∈ range 57, ZZ j)
    have v := mul_le_mul_of_nonneg_right V (show 0 ≤ chi s 0 x^2 + chi s 1 x^2 by positivity)
    --> v : (∑ j ∈ range 57, Zo j / ‖x - pN s j‖ + 1 / ‖x - pN s 51‖) * (chi s 0 x ^ 2 + chi s 1 x ^ 2) ≤ (∑ j ∈ range 57, ZZ j) * (chi s 0 x ^ 2 + chi s 1 x ^ 2)
    have w : 0 ≤ 2*√(chi s 0 x^2 + chi s 1 x^2)*Phi s x + zh s * chi s 0 x^2 / ‖x - pN s 51‖ + chi s 1 x^2*zh s^2/18 := by positivity
    have o := one_div_le_one_div_of_le (by norm_num) (N 51 (by simp))
    --> o : 1 / ‖x - pN s 51‖ ≤ 1 / 1000000
    unfold Good Ineq; rw [B]
    --> ⊢ 0 ≤ ep s + 2 * √(chi s 0 x ^ 2 + chi s 1 x ^ 2) * Phi s x - (chi s 0 x ^ 2 + chi s 1 x ^ 2) * (k0 s + ∑ j ∈ range 57, Zo j / ‖x - pN s j‖) + (zh s * chi s 0 x ^ 2 - (chi s 0 x ^ 2 + chi s 1 x ^ 2) - 1) / ‖x - pN s 51‖ + 1 / ‖x - pN (1 - s) 51‖ + chi s 1 x ^ 2 * 0 - chi s 0 x ^ 2 * zh s ^ 2 / 18 - (‖grd s 0 x‖ ^ 2 + ‖grd s 1 x‖ ^ 2) / 2
    simp only [div_eq_mul_inv _ ‖x - pN s 51‖] at v w o ⊢
    --> v : (∑ j ∈ range 57, Zo j / ‖x - pN s j‖ + 1 * ‖x - pN s 51‖⁻¹) * (chi s 0 x ^ 2 + chi s 1 x ^ 2) ≤ …
    --> w : 0 ≤ … + zh s * chi s 0 x ^ 2 * ‖x - pN s 51‖⁻¹ + chi s 1 x ^ 2 * zh s ^ 2 / 18
    --> o : 1 * ‖x - pN s 51‖⁻¹ ≤ 1 / 1000000
    --> ⊢ 0 ≤ … + … * ‖x - pN s 51‖⁻¹ + 1 / ‖x - pN (1 - s) 51‖ + chi s 1 x ^ 2 * 0 - chi s 0 x ^ 2 * zh s ^ 2 / 18 - …
    linarith only [u, v, w, o, f8 s hs, a2, b2, one_div_pos.2 (X (1-s) 51)]
  have C := compare (up := 108) (L := Ls s) (Ls (1-s)) (fun y => by rw [vn_eq]; /-> y : Space  ⊢ 0 ≤ ∑ j ∈ range 57, Zo j / ‖y - pN s j‖ + 1 / ‖y - pN s 51‖ -/ exact add_nonneg (sum_nonneg fun j hj => div_nonneg (P.z j hj) (norm_nonneg _)) (by positivity))
    (chi_t P.a) (chi_s _ _) (chi_t P.b) (chi_s _ _) (ep s) z m.le (pN s 51) (range (cnt 2)) (fun j => TT s 2 j 3) (pT s 2)
    (v := fun y => -∑ a ∈ range 57, BB (1.02*Zo a) ‖y - pN s a‖) (by apply Weight.neg; apply Weight.sum; intros; /-> a✝ : i✝ ∈ range 57  ⊢ Weight fun x => BB (1.02 * Zo i✝) ‖x - pN s i✝‖ -/ apply BB_w)
    (fun u hu => BB_all _ _ _ (fun a ha b hb => (D a ha b hb).imp id And.left) hu) (by
      --> ⊢ ∀ᵐ (y : Space), vn (Ls s) y - vn (Ls (1 - s)) y ≤ ep s + 2 * √(chi s 0 y ^ 2 + chi s 1 y ^ 2) * ∑ j ∈ range (cnt 2), TT s 2 j 3 * softCoulomb (mu s) ‖y - pT s 2 j‖ - (chi s 0 y ^ 2 + chi s 1 y ^ 2) * (2 * mu s / √Real.pi + vn (Ls s) y) + chi s 0 y ^ 2 * (zh s / ‖y - pN s 51‖ - zh s ^ 2 / 18) - chi s 1 y ^ 2 * -∑ a ∈ range 57, BB (1.02 * Zo a) ‖y - pN s a‖ - (gradSq (chi s 0) y + gradSq (chi s 1) y) / 2
      filter_upwards [ae_all_iff.2 fun s => ae_all_iff.2 fun a => volume.ae_ne (pN s a)] with x X
      --> x : Space;  X : ∀ (i i_1 : ℕ), x ≠ pN i i_1
      --> ⊢ vn (Ls s) x - vn (Ls (1 - s)) x ≤ ep s + 2 * √(chi s 0 x ^ 2 + chi s 1 x ^ 2) * ∑ j ∈ range (cnt 2), TT s 2 j 3 * softCoulomb (mu s) ‖x - pT s 2 j‖ - (chi s 0 x ^ 2 + chi s 1 x ^ 2) * (2 * mu s / √Real.pi + vn (Ls s) x) + chi s 0 x ^ 2 * (zh s / ‖x - pN s 51‖ - zh s ^ 2 / 18) - chi s 1 x ^ 2 * -∑ a ∈ range 57, BB (1.02 * Zo a) ‖x - pN s a‖ - (gradSq (chi s 0) x + gradSq (chi s 1) x) / 2
      have g := G x fun s a => norm_sub_pos_iff.2 (X s a)
      --> g : Good s x
      have e : ∑ j ∈ range 57, Zo j / ‖x - pN (1-s) j‖ = ∑ j ∈ range 57, Zo j / ‖x - pN s j‖ := sum_congr rfl fun j hj => by
        --> j : ℕ;  hj : j ∈ range 57  ⊢ Zo j / ‖x - pN (1 - s) j‖ = Zo j / ‖x - pN s j‖
        by_cases c : j = 51
        --> c : j = 51
        · simp [Zo, c]
        --> c : ¬j = 51
        · rcases (by omega : s = 0 ∨ s = 1) with h | h <;> simp [h, same j (mem_range.1 hj) c]
      simp only [Good, Ineq, Phi, k0, chi_g, vn_eq, e, div_eq_mul_inv _ ‖x - pN s 51‖] at g ⊢
      --> ⊢ ∑ j ∈ range 57, Zo j / ‖x - pN s j‖ + 1 * ‖x - pN s 51‖⁻¹ - (∑ j ∈ range 57, Zo j / ‖x - pN s j‖ + 1 / ‖x - pN (1 - s) 51‖) ≤ … - (chi s 0 x ^ 2 + chi s 1 x ^ 2) * (2 * mu s / √Real.pi + (∑ j ∈ range 57, Zo j / ‖x - pN s j‖ + 1 * ‖x - pN s 51‖⁻¹)) + chi s 0 x ^ 2 * (zh s * ‖x - pN s 51‖⁻¹ - zh s ^ 2 / 18) - … - (‖grd s 0 x‖ ^ 2 + ‖grd s 1 x‖ ^ 2) / 2
      linarith only [g])
  --> C : (molecule 216 108 (Ls (1 - s))).groundEnergy - (molecule 216 108 (Ls s)).groundEnergy ≤ (∑ a ∈ range (cnt 2), ∑ b ∈ range (cnt 2), TT s 2 a 3 * softCoulomb (mu s) ‖pT s 2 a - pT s 2 b‖ * TT s 2 b 3 + 2 * ∑ q ∈ hydrogenShells 2, hw (zh s) q * ∫ (y : Space), (hydrogenState (zh s) q (y - pN s 51) * chi s 0 y) ^ 2) + 216 * ep s + nuclearRepulsion (Ls (1 - s)) - nuclearRepulsion (Ls s)
  have R : ∀ s, nuclearRepulsion (Ls s) = rep s := fun s => nuclearRepulsion_nucleiOf
  have E : ∑ a ∈ range (cnt 2), ∑ b ∈ range (cnt 2), TT s 2 a 3 * softCoulomb (mu s) ‖pT s 2 a - pT s 2 b‖ * TT s 2 b 3 = cC s := by
    simp [cC, k0, softCoulomb_eq_boys, EuclideanSpace.norm_sq_eq, Fin.sum_univ_three, sum_range_succ, pT]
  rw [R, R, E] at C
  --> C : … ≤ (cC s + …) + 216 * ep s + rep (1 - s) - rep s
  linarith only [C, f9 s hs, cP_ok P z f2 fun t => maj_ok f2 f3]
end My
end
end

-- Module Main
theorem Facts.Num (h : _root_.Facts) : Num.Facts := …  -- left out, as it's much like another proof
section
theorem main : Facts → Claim (-15.4222) ∧ ¬Claim (15.3227) := by
  intro h
  --> h : Facts
  have a := My.side h.Num 0 (by omega)
  --> a : (molecule 216 108 (My.Ls (1 - 0))).groundEnergy - (molecule 216 108 (My.Ls 0)).groundEnergy < Numerics.bnd 0
  have b := My.side h.Num 1 (by omega)
  --> b : (molecule 216 108 (My.Ls (1 - 1))).groundEnergy - (molecule 216 108 (My.Ls 1)).groundEnergy < Numerics.bnd 1
  rw [show Numerics.bnd 0 = 15.4222 from rfl, Nat.sub_zero, My.L0, My.L1] at a
  --> a : (molecule 216 108 nuclei).groundEnergy - (molecule 216 108 moved).groundEnergy < 15.4222
  rw [show Numerics.bnd 1 = 15.3227 from rfl, Nat.sub_self, My.L0, My.L1] at b
  --> b : (molecule 216 108 moved).groundEnergy - (molecule 216 108 nuclei).groundEnergy < 15.3227
  unfold Claim quantity
  --> ⊢ -15.4222 ≤ (molecule 216 108 moved).groundEnergy - (molecule 216 108 nuclei).groundEnergy ∧ ¬15.3227 ≤ (molecule 216 108 moved).groundEnergy - (molecule 216 108 nuclei).groundEnergy
  exact ⟨by linarith, not_le.2 b⟩
end
```
